# Vortices in a rapidly rotating condensate: bounds proved in Lean

## Problem

I want a rigorous lower bound on the Gross–Pitaevskii energy of a flat Bose condensate that rotates so fast that it lies in the lowest Landau level. Its wavefunction is then ψ(z) = P(z) exp(−|z|²/2), where z = x + iy and P is any complex polynomial, whose zeros are the vortices. With ∫|ψ|² = 1, the energy in the rotating frame is, in suitable units and up to a constant, ∫ (|z|²|ψ|² + (g/2)|ψ|⁴) dx dy, and I take g = 300. The vortices then form a small Abrikosov lattice, but the bound must hold for polynomials of every degree, with no symmetry assumed. The known value, the lowest that I found by minimising from over 1,000 random starts, is 9.94748079.

## Result

The exact value is 9.947480788233705996735485951088970546157487400745924137513119500085955701513673… The proved lower and upper bounds agree to 229343 decimal places. The bounds differ by 2.0e-229345 of the upper one. The known value quoted above is only approximate.

## The claim in Lean 4

```lean
import Mathlib

open MeasureTheory

/-- The strength of the repulsion, relative to what the rotation leaves of the trap. -/
noncomputable def coupling : ℝ := 300

/-- The density at `z` of the state in the lowest Landau level whose vortices are the zeros of `P`. -/
noncomputable def density (P : Polynomial ℂ) (z : ℂ) : ℝ :=
  ‖P.eval z‖ ^ 2 * Real.exp (-‖z‖ ^ 2)

noncomputable def energy (P : Polynomial ℂ) : ℝ :=
  ∫ z : ℂ, (‖z‖ ^ 2 * density P z + coupling / 2 * density P z ^ 2)

/-- Every normalised state in the lowest Landau level has energy at least `bound`. -/
def Claim (bound : ℝ) : Prop :=
  ∀ P : Polynomial ℂ, ∫ z, density P z = 1 → bound ≤ energy P
```

## Numerical facts

These assertions were checked in ball arithmetic. The proof assumes them, as the proposition `Facts` about exact real numbers, with their definitions in the namespace `Numerics`. A body of `...` stands for an array in the certificate.

```python
bits = 16384
# ---- The energy, less E0, less some squares, is a positive form on pairs (lean/Squares.lean). ----
kappa = 300 / (4 * pi)
NM = 39
KG = 40
RK = 40
E0 = 9.9474807882335571
def gamRows(i: Nat, a: Nat) -> Real: ...
def gamStart(k: Nat) -> Nat: ...
def gam(k: Nat, r: Nat, a: Nat) -> Real:
    return gamRows(gamStart(k) + r, a) if gamStart(k) + r < gamStart(k + 1) and a < 40 else 0
@table(KG, NM + 1, NM + 1)
def gram(k: Nat, a: Nat, y: Nat) -> Real:
    return sum(gam(k, r, a) * gam(k, r, y) for r in range(RK))
@table(2 * NM, 2 * NM)
def beta(a: Nat, b: Nat) -> Real:
    return sqrt(choose(a + b, a) / real(2) ** (a + b))
A1 = 1
A2 = 7
def centre(n: Nat) -> Real: ...
def cw(i: Nat) -> Real: ...
def crho(i: Nat) -> Real: ...
def rad(i: Nat) -> Real: ...
def tx(i: Nat) -> Nat: ...
def ty(i: Nat) -> Nat: ...
def tz(i: Nat) -> Nat: ...
def order(i: Nat) -> Nat: ...
def u0(n: Nat) -> Real:
    return centre(n) if n < NM else 0
@table(NM + 1, NM + 1, NM + 1)
def tie(i: Nat, a: Nat, b: Nat) -> Real:
    return ((cw(i) if a == i and b == i else 0) - (cw(i) * u0(i) ** 2 if a == b else 0) if i == A1 or i == A2 else
            (cw(i) if a == tx(i) and b == i else 0) - (cw(i) * crho(i) if a == ty(i) and b == tz(i) else 0))
def kernel(a: Nat, b: Nat, x: Nat, y: Nat) -> Real:
    return ((real(a) + 1 - E0 if a == x and b == y else 0) + (kappa * beta(a, b) * beta(x, y) if a + b < NM else 0)
            - (gram(x - a, a, y) if a <= x and x - a < KG else 0)
            - sum(tie(i, a, x) * tie(i, y, b) for i in range(NM + 1)))
def symmetric(a: Nat, b: Nat, x: Nat, y: Nat) -> Real:
    return (kernel(a, b, x, y) + kernel(b, a, x, y) + kernel(a, b, y, x) + kernel(b, a, y, x)
            + (real(1) if a == x and b == y else 0) - (real(1) if a == y and b == x else 0))
def pairEntry(L: Nat, a: Nat, x: Nat) -> Real:
    return symmetric(a, L - a, x, L - x)
assert all(psd(min(L + 1, 2 * (NM + 1) - 1 - L),  # fact: blocks
               lambda i, j: pairEntry(L, L + 1 - (NM + 1) + i, L + 1 - (NM + 1) + j)) for L in range(2 * (NM + 1) - 1))

def dim(i: Nat) -> Nat: ...
TH = dim(0)
TP = dim(1)
NB = dim(2)
NN = dim(3)
GC = min(dim(4), NN)
NF = min(dim(5), NN)
KK = TH * (TH * NB)

# ---- The trial state is the sum of pv(k) RHO^(k/2) z^(SS k + OO) over k < KK. ----
# om(c, k) is the weight of a squared coefficient in its norm (c = 0), trap energy (1) and interaction (2).
SS = 6
OO = 1
RHO = (1 / 2) ** 74
assert OO < SS and 0 < RHO  # fact: modes
def first(c: Nat) -> Nat:
    return OO if c == 0 else OO + 1 if c == 1 else 2 * OO
def halving(c: Nat) -> Real:
    return real(2) if c == 2 else 1
@table(3, 2 * KK)
def growth(c: Nat, k: Nat) -> Real:
    return prod(real(SS * k + first(c) + 1 + i) for i in range(SS)) * RHO / halving(c) ** SS
@table(3, 2 * KK)
def om(c: Nat, k: Nat) -> Real:
    return factorial(first(c)) / halving(c) ** first(c) if k == 0 else om(c, k - 1) * growth(c, k - 1)
def words(i: Nat) -> Nat: ...
@table(1024)
def place(i: Nat) -> Real:
    return real(2) ** (32 * i)
def unsigned(start: Nat, n: Nat) -> Real:
    return sum(words(start + i) * place(i) for i in range(n))
def signed(start: Nat, n: Nat) -> Real:
    return unsigned(start, n) - place(n) / 2

# ---- Numbers longer than the working precision are sums of exact slices, each about XX times the last. ----
NT = 126
WB = 3550
XX = (1 / 2) ** WB
CC = 2 * real(NN) + 1
CZ = (1 / 2) ** dim(6)
@table(NN + 4)
def xp(j: Nat) -> Real:
    return XX ** j
@table(NN + 4)
def xi(j: Nat) -> Real:
    return 1 / XX ** j
# The plan: which slices of what are kept. The proof needs to know nothing about it.
def pl(i: Nat) -> Nat: ...
def phEnd(i: Nat) -> Nat: ...
def sStart(i: Nat) -> Nat: ...
def shEnd(i: Nat) -> Nat: ...
def d1(i: Nat) -> Nat: ...
def d2(i: Nat) -> Nat: ...
def d3(i: Nat) -> Nat: ...
def slag(i: Nat) -> Nat: ...
def np(i: Nat) -> Nat: ...
def nr(i: Nat) -> Nat: ...
def nq(i: Nat) -> Nat: ...
def zq(i: Nat) -> Nat: ...
def ng(i: Nat) -> Nat: ...
def cs(i: Nat) -> Nat: ...
def cn(i: Nat, j: Nat) -> Nat: ...
def ctop(i: Nat, j: Nat) -> Nat: ...
def leadBits(i: Nat) -> Nat: ...
def plo(i: Nat) -> Nat: ...
def phi(i: Nat) -> Nat: ...
def stageStart(i: Nat) -> Nat: ...
def stageWords(i: Nat) -> Nat: ...
def rowStart(i: Nat) -> Nat: ...
def rowWords(i: Nat) -> Nat: ...
def termKind(i: Nat, j: Nat) -> Nat: ...
def termLag(i: Nat, j: Nat) -> Nat: ...
def termIndex(i: Nat, j: Nat) -> Nat: ...
def termBlock(i: Nat, j: Nat) -> Nat: ...
def terms(i: Nat, j: Nat) -> Nat: ...
def scut(i: Nat) -> Nat: ...
def qfirst(i: Nat) -> Nat: ...
def sfirst(i: Nat) -> Nat: ...
def stop(i: Nat) -> Nat: ...
def slope(i: Nat) -> Nat: ...
def pcut(i: Nat) -> Nat: ...
def pshift(i: Nat) -> Nat: ...
def grp(i: Nat) -> Nat: ...
def hcut(i: Nat, j: Nat) -> Nat: ...
def pta(x: Nat) -> Real: ...
def ptb(x: Nat) -> Real: ...

# Toom-Cook multiplication of polynomials with TH terms, from their values at TP points. It is used twice over.
DEN = real(108996275628654004316388…(116 characters))
@table(TP, TH)
def Ev(x: Nat, i: Nat) -> Real:
    return pta(x) ** i * ptb(x) ** (TH - 1 - i)
@table(TP, TH)
def Er(x: Nat, i: Nat) -> Real:
    return Ev(x, TH - 1 - i)
@table(TP, TP + 1, 2 * TH)
def lagrange(x: Nat, y: Nat, c: Nat) -> Real:
    return ((real(1) if c == 0 else 0) if y == 0 else lagrange(x, y - 1, c) if y - 1 == x else
            (0 if c == 0 else ptb(y - 1) * lagrange(x, y - 1, c - 1)) - pta(y - 1) * lagrange(x, y - 1, c))
@table(TP)
def sc(x: Nat) -> Real:
    return DEN / prod(1 if y == x else ptb(y) * pta(x) - pta(y) * ptb(x) for y in range(TP))
def lifted(j: Nat, a: Real) -> Real:
    return xi(j) * a
def scaled(j: Nat, x: Nat, y: Nat, a: Real) -> Real:
    return sc(x) * sc(y) * (xp(j) * a)
def unscaled(a: Real) -> Real:
    return a / (DEN * DEN)
# The points xa(y) and xb(y) are opposite, and share a weight.
@table(TH)
def xa(y: Nat) -> Nat:
    return min(2 * y, TP - 1)
@table(TH)
def xb(y: Nat) -> Nat:
    return min(2 * y + 1, TP - 1)
@table(2 * TH, TH)
def share(c: Nat, y: Nat) -> Real:
    return lagrange(xa(y), TP, c) / (2 if xa(y) == xb(y) else 1)
def paired(c: Nat, y: Nat, a: Real, b: Real) -> Real:
    return share(c, y) * (a + b if c % 2 == 0 else a - b)
def forward(l: Nat, y: Nat, a: Real, b: Real, c: Real, d: Real) -> Real:
    return paired(l % TH, y, a, b) + (0 if l < TH else paired(l % TH + TH, y, c, d))
def backward(l: Nat, y: Nat, a: Real, b: Real, c: Real, d: Real) -> Real:
    return paired(2 * TH - 1 - (l % TH + TH), y, a, b) + paired(2 * TH - 1 - l % TH, y, c, d)
assert 0 < TH and 0 < DEN and 0 < TP  # fact: positive
assert all(sum(paired(c, y, sc(xa(y)) * Ev(xa(y), i) * Ev(xa(y), j), sc(xb(y)) * Ev(xb(y), i) * Ev(xb(y), j))  # fact: toom
               for y in range(TH)) == (DEN if i + j == c else 0) for c in range(2 * TH) for i in range(TH) for j in range(TH))
def ph(b: Nat) -> Nat:
    return min(phEnd(b), min(NN, NT)) if b < NB else 0
def sh(b: Nat) -> Nat:
    return min(shEnd(b), NN) if b < NB else 0
def sl(b: Nat) -> Nat:
    return d2(b) + sStart(b)
def twice(b: Nat, m: Nat) -> Real:
    return real(1) if 2 * b == m else 2
@table(NN, NB, NB)
def qlo(j: Nat, m: Nat, b: Nat) -> Nat:
    return max(pl(b), j + 1 - ph(m - b))
@table(NN, NB, NB)
def qcnt(j: Nat, m: Nat, b: Nat) -> Nat:
    return min(ph(b), j + 1 - pl(m - b)) - qlo(j, m, b)
@table(NN + 4, NB + 2, NB)
def glo(j: Nat, m: Nat, b: Nat) -> Nat:
    return max(pl(b), j + 1 - sh(m + b))
@table(NN + 4, NB + 2, NB)
def ghi(j: Nat, m: Nat, b: Nat) -> Nat:
    return min(ph(b), j + 1 - sl(m + b))
@table(NN + 4, NB + 2, NB)
def flo(j: Nat, m: Nat, b: Nat) -> Nat:
    return max(glo(j, m, b), max(4, d3(m) - d2(m + b)))
@table(NN + 4, NB + 2, NB)
def fhi(j: Nat, m: Nat, b: Nat) -> Nat:
    return min(min(min(ph(b), j + 1 - sl(m + b)), j + 1 - d3(m)), j + 1 - 51 if j < GC else 0)
# Winograd's inner product, which halves the multiplications.
def crossed(a: Real, b: Real, c: Real, d: Real) -> Real:
    return (a + b) * (c + d)
def corrected(total: Real, a: Real, b: Real, c: Real, d: Real, n: Nat, u: Real, v: Real) -> Real:
    return total - (a - b) - (c - d) + (0 if n % 2 == 0 else u * v)

# Rounding. None of this is trusted: every rounded number is checked afterwards.
def search(x: Real, low: Nat, h: Nat) -> Nat:
    return low if h == 0 else search(x, low if x < low + h else low + h, h // 2)
DOWN = (1 / 2) ** 61
UP = real(2) ** 61
def divided(x: Real, d: Real, inverse: Real, unit: Real, n: Nat) -> Real:
    digit = search(x * inverse, 0, 2305843009213693952) * unit
    return digit if n == 0 else digit + divided(x - digit * d, d, inverse * UP, unit * DOWN, n - 1)
def digits(x: Real, limit: Real, n: Nat) -> Nat:
    return 0 if n == 0 else 0 if x < limit else 1 + digits(x, limit * UP, n - 1)
def quotient(x: Real, d: Real, inverse: Real, unit: Real) -> Real:
    y = abs(x) + d * (unit * 0.5)
    n = digits(y * inverse, unit * UP, 300)
    z = divided(y, d, inverse * DOWN ** n / unit, unit * UP ** n, n)
    return -z if x < 0 else z
def rounded(x: Real, e: Nat, j: Nat) -> Real:
    return 0 if x == 0 else quotient(x, 1, 1, (1 / 2) ** e * xp(j + 1))

# The slices of every cs(c)-th weight, times CZ.
def rt(c: Nat, k: Nat, n: Nat) -> Real:
    return prod(growth(c, k + i) for i in range(n))
@table(3, KK)
def rc(c: Nat, k: Nat) -> Real:
    return rt(c, cs(c) * (k // cs(c)), k % cs(c))
def rg(c: Nat, g: Nat) -> Real:
    return rt(c, cs(c) * g, cs(c))
@table(3, 649)
def rgKept(c: Nat, g: Nat) -> Real:
    return rg(c, g) if 0 < cn(c, g) else 0
@table(3, 649, 220)
def weightStep(c: Nat, g: Nat, z: Nat) -> Real:
    return (0 if cn(c, g) <= z // 2 else
            (CZ * om(c, 0) if g == 0 else rgKept(c, g - 1) * (weightStep(c, g - 1, 1) + weightStep(c, g - 1, 3))) if z == 0 else
            rounded(weightStep(c, g, z - 1), ctop(c, g), z // 2) if z % 2 == 1 else
            weightStep(c, g, z - 2) - weightStep(c, g, z - 1) + (0 if g == 0 else rgKept(c, g - 1) * weightStep(c, g - 1, z + 3)))
def wS(c: Nat, g: Nat, j: Nat) -> Real:
    return weightStep(c, g, 2 * j + 1) if j < NN and j < cn(c, g) else 0
@table(NN)
def muS(j: Nat) -> Real:
    return signed(4187626 + j * 112, 112) * xp(j + 1) if j < NN and j < 108 else 0
MU = sum(muS(j) for j in range(NN))
def muW(g: Nat, j: Nat) -> Real:
    return sum(muS(i) * wS(0, g, j - i) for i in range(j + 1))
@table(649, 220 // 2 + 1)
def muWKept(g: Nat, j: Nat) -> Real:
    return muW(g, j) if j < cn(0, g) + 3 else 0
def dS(k: Nat, j: Nat) -> Real:
    return real(SS * k + OO + 1) * wS(0, k // cs(0), j) - (muWKept(k // cs(0), j) if j < cn(0, k // cs(0)) + 3 else muW(k // cs(0), j))

# Helpers for the stages below, which solve the Gross-Pitaevskii equation one slice at a time.
@table(KK)
def lead(k: Nat) -> Real:
    return rc(0, k) * dS(k, 0)
@table(KK)
def leadInverse(k: Nat) -> Real:
    return 0 if k < 72 else search((1 / 2) ** leadBits(k) / lead(k), 0, 2 ** 63) * real(2) ** leadBits(k)
@table(4, 684)
def early(t: Nat, k: Nat) -> Real:
    return signed(stageStart(t) + k * stageWords(t), stageWords(t)) * xp(t + 1) if plo(k) <= t else 0
@table(4, TP, 684 // TH)
def earlyValue(t: Nat, x: Nat, m: Nat) -> Real:
    return DEN * sc(x) * sum(Ev(x, i) * early(t, TH * m + i) for i in range(TH))
def solved(t: Nat, k: Nat, rest: Real) -> Real:
    known = 0 if rowWords(k) == 0 else signed(stageStart(t) + rowStart(k), rowWords(k)) * xp(t + 1)
    return known if k < 72 else known - quotient(rest + known * lead(k), lead(k), leadInverse(k), xp(t + 1) * place(rowWords(k)))
def nextSlice(t: Nat, k: Nat, rest: Real) -> Real:
    return 0 if t < plo(k) or phi(k) <= t else early(t, k) if t < 4 else solved(t, k, rest)
def plus(total: Real, a: Real, b: Real) -> Real:
    return total + a * b
def remainder(k: Nat, last: Real, p: Real, linear: Real, force: Real) -> Real:
    return last + lead(k) * p + rc(0, k) * linear + unscaled(force)
def sSlice(t: Nat, k: Nat, rest: Real) -> Real:
    return 0 if t < sfirst(k) else rounded(rest, stop(k), t)
def ready(t: Nat, lag: Nat, m: Nat) -> Nat:
    return KK if t < lag else m
def termUsed(t: Nat, m: Nat, z: Nat) -> Nat:
    return (0 if t < termLag(m, z) else
            (1 if termBlock(m, z) < ng(t - termLag(m, z)) else 0) if termKind(m, z) == 1 else 2 if termKind(m, z) == 2 else
            3 if 4 <= t - termLag(m, z) and TH * termBlock(m, z) < np(t - termLag(m, z)) else 0)
def term(x: Nat, m: Nat, kind: Nat, i: Nat, b: Nat, u: Real, v: Real) -> Real:
    return paired(TH * (b + 1) - 1 - m, i, u, v) if kind == 1 else earlyValue(i, x, b) * u if kind == 2 else DEN * sc(x) * u * v

def PR0(k: Nat) -> Real:
    return 0
@table(288)
def P0_0(k: Nat) -> Real:
    return nextSlice(0, k, PR0(k))
def P0a0(j: Nat, k: Nat) -> Real:
    return P0_0(k)
def P1r0(n: Nat, x: Nat, k: Nat) -> Real:
    return 0 if n == 0 else plus(P1r0(n - 1, x, k), Ev(x, n - 1), P0_0(k + n - 1))
@table(TP, 8)
def P1_0(x: Nat, m: Nat) -> Real:
    return P1r0(TH, x, TH * m)
def P1a0(j: Nat, x: Nat, m: Nat) -> Real:
    return P1_0(x, m)
def P2r0(n: Nat, x: Nat, y: Nat, k: Nat) -> Real:
    return 0 if n == 0 else plus(P2r0(n - 1, x, y, k), Ev(y, n - 1), P1_0(x, k + n - 1))
@table(TP, TP, 1)
def P2_0(x: Nat, y: Nat, m: Nat) -> Real:
    return lifted(0, P2r0(min(TH, 8 - TH * m), x, y, TH * m))
def P2a0(j: Nat, x: Nat, y: Nat, m: Nat) -> Real:
    return P2_0(x, y, m)
@table(TP, TP, 1)
def PC_0(x: Nat, y: Nat, m: Nat) -> Real:
    return 0
def PCa0(j: Nat, x: Nat, y: Nat, m: Nat) -> Real:
    return PC_0(x, y, m)
def Qd0(x: Nat, y: Nat, a: Nat, b: Nat, low: Nat, top: Nat, n: Nat) -> Real:
    return 0 if n == 0 else corrected(
        sum(crossed(P2a0(low + 2 * i, x, y, a), P2a0(top - 2 * i - 1, x, y, b), P2a0(low + 2 * i + 1, x, y, a), P2a0(top - 2 * i, x, y, b)) for i in range(n // 2)),
        PCa0(low + 2 * (n // 2) - 1, x, y, a), PCa0(low - 1, x, y, a), PCa0(top, x, y, b), PCa0(top - 2 * (n // 2), x, y, b),
        n, P2a0(low + (n - 1), x, y, a), P2a0(top - (n - 1), x, y, b))
@table(TP, TP, 1)
def Q2_0(x: Nat, y: Nat, m: Nat) -> Real:
    return scaled(0, x, y, sum(twice(b, m) * Qd0(x, y, b, m - b, qlo(0, m, b), 0 - qlo(0, m, b), qcnt(0, m, b)) for b in range(m // 2 + 1)))
@table(TP, 16)
def Q1_0(x: Nat, l: Nat) -> Real:
    a = l // TH
    return sum(forward(l, y, Q2_0(x, xa(y), a), Q2_0(x, xb(y), a), Q2_0(x, xa(y), a - 1), Q2_0(x, xb(y), a - 1)) for y in range(TH))
@table(576)
def Q0_0(l: Nat) -> Real:
    a = l // TH
    return unscaled(sum(forward(l, y, Q1_0(xa(y), a), Q1_0(xb(y), a), Q1_0(xa(y), a - 1), Q1_0(xb(y), a - 1)) for y in range(TH)))
def Q0a0(j: Nat, k: Nat) -> Real:
    return Q0_0(k)
def SRr0(n: Nat, g: Nat, k: Nat) -> Real:
    return 0 if n == 0 else plus(SRr0(n - 1, g, k), wS(2, g, n - 1), Q0a0(1 - n, k))
@table(720)
def SR0(k: Nat) -> Real:
    return 0 if scut(k) <= 0 else plus(0, rc(2, k), SRr0(1 - qfirst(k), k // cs(2), k))
@table(720)
def S0_0(k: Nat) -> Real:
    return sSlice(0, k, SR0(k))
def S1r0(n: Nat, x: Nat, k: Nat) -> Real:
    return 0 if n == 0 else plus(S1r0(n - 1, x, k), Er(x, n - 1), S0_0(k + n - 1))
@table(TP, 20)
def S1_0(x: Nat, m: Nat) -> Real:
    return S1r0(TH, x, TH * m)
def S1a0(j: Nat, x: Nat, m: Nat) -> Real:
    return S1_0(x, m) if m < 20 else 0
def S2r0(n: Nat, x: Nat, y: Nat, k: Nat) -> Real:
    return 0 if n == 0 else plus(S2r0(n - 1, x, y, k - 1), Er(y, n - 1), S1a0(0 - slag(k), x, ready(0, slag(k), k)))
@table(TP, TP, 1)
def S2_0(x: Nat, y: Nat, m: Nat) -> Real:
    return lifted(0 + d2(m), S2r0(TH, x, y, TH * (m + 1) - 1))
def S2a0(j: Nat, x: Nat, y: Nat, m: Nat) -> Real:
    return S2_0(x, y, m)
@table(TP, TP, 1)
def SC_0(x: Nat, y: Nat, m: Nat) -> Real:
    return 0
def SCa0(j: Nat, x: Nat, y: Nat, m: Nat) -> Real:
    return SC_0(x, y, m)
def Gd0(x: Nat, y: Nat, a: Nat, b: Nat, low: Nat, top: Nat, n: Nat) -> Real:
    return 0 if n == 0 else corrected(
        sum(crossed(P2a0(low + 2 * i, x, y, a), S2a0(top - 2 * i - 1, x, y, b), P2a0(low + 2 * i + 1, x, y, a), S2a0(top - 2 * i, x, y, b)) for i in range(n // 2)),
        PCa0(low + 2 * (n // 2) - 1, x, y, a), PCa0(low - 1, x, y, a), SCa0(top, x, y, b), SCa0(top - 2 * (n // 2), x, y, b),
        n, P2a0(low + (n - 1), x, y, a), S2a0(top - (n - 1), x, y, b))
@table(TP, TP, 1)
def G2_0(x: Nat, y: Nat, m: Nat) -> Real:
    j = 0 + d3(m)
    return scaled(j, x, y, sum(Gd0(x, y, b, m + b, flo(j, m, b), j - flo(j, m, b) - d2(m + b), fhi(j, m, b) - flo(j, m, b)) for b in range(NB)))
def G2a0(j: Nat, x: Nat, y: Nat, m: Nat) -> Real:
    return G2_0(x, y, m)
def G1t0(n: Nat, x: Nat, m: Nat) -> Real:
    kind = termUsed(0, m, n)
    j = 0 - termLag(m, n)
    i = termIndex(m, n)
    b = termBlock(m, n)
    return 0 if kind == 0 else term(x, m, kind, i, b, G2a0(j, x, xa(i), b) if kind == 1 else S1a0(j if kind == 2 else i, x, m + b),
                                    G2a0(j, x, xb(i), b) if kind == 1 else 0 if kind == 2 else P1a0(j, x, b))
def G1r0(n: Nat, x: Nat, m: Nat) -> Real:
    return 0 if n == 0 else G1r0(n - 1, x, m) + G1t0(n - 1, x, m)
@table(TP, 20 + 1)
def G1_0(x: Nat, m: Nat) -> Real:
    return G1r0(terms(0, m), x, m)

def PRr1(n: Nat, k: Nat) -> Real:
    return 0 if n == 0 else plus(PRr1(n - 1, k), dS(k, n), P0a0(1 - n, k))
def PGr1(n: Nat, k: Nat, a: Nat, b: Nat) -> Real:
    return 0 if n == 0 else PGr1(n - 1, k, a, b) + backward(k, n - 1, G1_0(xa(n - 1), a), G1_0(xb(n - 1), a), G1_0(xa(n - 1), b), G1_0(xb(n - 1), b))
@table(864)
def PR1(k: Nat) -> Real:
    return 0 if k < 72 or 720 <= k or phi(k) <= 1 else remainder(k, PR0(k), P0_0(k) if plo(k) < 1 else 0, PRr1(1 - plo(k), k), PGr1(TH, k, k // TH, k // TH + 1))
@table(432)
def P0_1(k: Nat) -> Real:
    return nextSlice(1, k, PR1(k))
def P0a1(j: Nat, k: Nat) -> Real:
    return P0a0(j, k) if j < 1 else P0a0(j, k) if j < 1 else P0_1(k)
def P1r1(n: Nat, x: Nat, k: Nat) -> Real:
    return 0 if n == 0 else plus(P1r1(n - 1, x, k), Ev(x, n - 1), P0_1(k + n - 1))
@table(TP, 12)
def P1_1(x: Nat, m: Nat) -> Real:
    return P1r1(TH, x, TH * m)
def P1a1(j: Nat, x: Nat, m: Nat) -> Real:
    return P1a0(j, x, m) if j < 1 else P1a0(j, x, m) if j < 1 else P1_1(x, m)
def P2r1(n: Nat, x: Nat, y: Nat, k: Nat) -> Real:
    return 0 if n == 0 else plus(P2r1(n - 1, x, y, k), Ev(y, n - 1), P1_1(x, k + n - 1))
@table(TP, TP, 1)
def P2_1(x: Nat, y: Nat, m: Nat) -> Real:
    return lifted(1, P2r1(min(TH, 12 - TH * m), x, y, TH * m))
def P2a1(j: Nat, x: Nat, y: Nat, m: Nat) -> Real:
    return P2a0(j, x, y, m) if j < 1 else P2a0(j, x, y, m) if j < 1 else P2_1(x, y, m)
@table(TP, TP, 1)
def PC_1(x: Nat, y: Nat, m: Nat) -> Real:
    return plus(PCa0(1 - 2, x, y, m), P2a1(1 - 1, x, y, m), P2a1(1, x, y, m)) if pl(m) < 1 and 1 < ph(m) else 0
def PCa1(j: Nat, x: Nat, y: Nat, m: Nat) -> Real:
    return PCa0(j, x, y, m) if j < 1 else PCa0(j, x, y, m) if j < 1 else PC_1(x, y, m)
def Qd1(x: Nat, y: Nat, a: Nat, b: Nat, low: Nat, top: Nat, n: Nat) -> Real:
    return 0 if n == 0 else corrected(
        sum(crossed(P2a1(low + 2 * i, x, y, a), P2a1(top - 2 * i - 1, x, y, b), P2a1(low + 2 * i + 1, x, y, a), P2a1(top - 2 * i, x, y, b)) for i in range(n // 2)),
        PCa1(low + 2 * (n // 2) - 1, x, y, a), PCa1(low - 1, x, y, a), PCa1(top, x, y, b), PCa1(top - 2 * (n // 2), x, y, b),
        n, P2a1(low + (n - 1), x, y, a), P2a1(top - (n - 1), x, y, b))
@table(TP, TP, 1)
def Q2_1(x: Nat, y: Nat, m: Nat) -> Real:
    return scaled(1, x, y, sum(twice(b, m) * Qd1(x, y, b, m - b, qlo(1, m, b), 1 - qlo(1, m, b), qcnt(1, m, b)) for b in range(m // 2 + 1)))
@table(TP, 20)
def Q1_1(x: Nat, l: Nat) -> Real:
    a = l // TH
    return sum(forward(l, y, Q2_1(x, xa(y), a), Q2_1(x, xb(y), a), Q2_1(x, xa(y), a - 1), Q2_1(x, xb(y), a - 1)) for y in range(TH))
@table(720)
def Q0_1(l: Nat) -> Real:
    a = l // TH
    return unscaled(sum(forward(l, y, Q1_1(xa(y), a), Q1_1(xb(y), a), Q1_1(xa(y), a - 1), Q1_1(xb(y), a - 1)) for y in range(TH)))
def Q0a1(j: Nat, k: Nat) -> Real:
    return Q0a0(j, k) if j < 1 else Q0a0(j, k) if j < 1 else Q0_1(k)
def SRr1(n: Nat, g: Nat, k: Nat) -> Real:
    return 0 if n == 0 else plus(SRr1(n - 1, g, k), wS(2, g, n - 1), Q0a1(2 - n, k))
@table(864)
def SR1(k: Nat) -> Real:
    return 0 if scut(k) <= 1 else plus(SR0(k) - S0_0(k) if k < 720 else 0, rc(2, k), SRr1(2 - qfirst(k), k // cs(2), k))
@table(864)
def S0_1(k: Nat) -> Real:
    return sSlice(1, k, SR1(k))
def S1r1(n: Nat, x: Nat, k: Nat) -> Real:
    return 0 if n == 0 else plus(S1r1(n - 1, x, k), Er(x, n - 1), S0_1(k + n - 1))
@table(TP, 24)
def S1_1(x: Nat, m: Nat) -> Real:
    return S1r1(TH, x, TH * m)
def S1a1(j: Nat, x: Nat, m: Nat) -> Real:
    return S1a0(j, x, m) if j < 1 else S1a0(j, x, m) if j < 1 else S1_1(x, m) if m < 24 else 0
def S2r1(n: Nat, x: Nat, y: Nat, k: Nat) -> Real:
    return 0 if n == 0 else plus(S2r1(n - 1, x, y, k - 1), Er(y, n - 1), S1a1(1 - slag(k), x, ready(1, slag(k), k)))
@table(TP, TP, 1)
def S2_1(x: Nat, y: Nat, m: Nat) -> Real:
    return lifted(1 + d2(m), S2r1(TH, x, y, TH * (m + 1) - 1))
def S2a1(j: Nat, x: Nat, y: Nat, m: Nat) -> Real:
    return S2a0(j, x, y, m) if j < 1 else S2a0(j, x, y, m) if j < 1 else S2_1(x, y, m)
@table(TP, TP, 1)
def SC_1(x: Nat, y: Nat, m: Nat) -> Real:
    return plus(SCa0(1 - 2, x, y, m), S2a1(1 - 1, x, y, m), S2a1(1, x, y, m)) if sStart(m) < 1 and 1 < sh(m) - d2(m) else 0
def SCa1(j: Nat, x: Nat, y: Nat, m: Nat) -> Real:
    return SCa0(j, x, y, m) if j < 1 else SCa0(j, x, y, m) if j < 1 else SC_1(x, y, m)
def Gd1(x: Nat, y: Nat, a: Nat, b: Nat, low: Nat, top: Nat, n: Nat) -> Real:
    return 0 if n == 0 else corrected(
        sum(crossed(P2a1(low + 2 * i, x, y, a), S2a1(top - 2 * i - 1, x, y, b), P2a1(low + 2 * i + 1, x, y, a), S2a1(top - 2 * i, x, y, b)) for i in range(n // 2)),
        PCa1(low + 2 * (n // 2) - 1, x, y, a), PCa1(low - 1, x, y, a), SCa1(top, x, y, b), SCa1(top - 2 * (n // 2), x, y, b),
        n, P2a1(low + (n - 1), x, y, a), S2a1(top - (n - 1), x, y, b))
@table(TP, TP, 1)
def G2_1(x: Nat, y: Nat, m: Nat) -> Real:
    j = 1 + d3(m)
    return scaled(j, x, y, sum(Gd1(x, y, b, m + b, flo(j, m, b), j - flo(j, m, b) - d2(m + b), fhi(j, m, b) - flo(j, m, b)) for b in range(NB)))
def G2a1(j: Nat, x: Nat, y: Nat, m: Nat) -> Real:
    return G2a0(j, x, y, m) if j < 1 else G2a0(j, x, y, m) if j < 1 else G2_1(x, y, m)
# Left out here: 12213 repetitive lines, which define G1t1, G1r1, G1_1, PRr2, PGr2, PR2, P0_2, P0a2, P1r2, P1_2, P1a2, P2r2 and more.

# ---- The slices of the trial state, of its square, and of the weighted square. ----
def P0f(j: Nat, k: Nat) -> Real:
    return ((((((P0_0(k) if j < 1 else (P0_1(k) if j < 2 else P0_2(k))) if j < 3 else ((P0_3(k) if j < 4 else P0_4(k)) if j < 5 else (P0_5(k) if j < 6 else P0_6(k)))) if j < 7 else (((P0_7(k) if j < 8 else P0_8(k)) if j < 9 else (P0_9(k) if j < 10 else P0_10(k))) if j < 11 else ((P0_11(k) if j < 12 else P0_12(k)) if j < 13 else (P0_13(k) if j < 14 else P0_14(k))))) if j < 15 else ((((P0_15(k) if j < 16 else P0_16(k)) if j < 17 else (P0_17(k) if j < 18 else P0_18(k))) if j < 19 else ((P0_19(k) if j < 20 else P0_20(k)) if j < 21 else (P0_21(k) if j < 22 else P0_22(k)))) if j < 23 else (((P0_23(k … (2703 more characters)
def P2f(j: Nat, x: Nat, y: Nat, m: Nat) -> Real:
    return ((((((P2_0(x, y, m) if j < 1 else (P2_1(x, y, m) if j < 2 else P2_2(x, y, m))) if j < 3 else ((P2_3(x, y, m) if j < 4 else P2_4(x, y, m)) if j < 5 else (P2_5(x, y, m) if j < 6 else P2_6(x, y, m)))) if j < 7 else (((P2_7(x, y, m) if j < 8 else P2_8(x, y, m)) if j < 9 else (P2_9(x, y, m) if j < 10 else P2_10(x, y, m))) if j < 11 else ((P2_11(x, y, m) if j < 12 else P2_12(x, y, m)) if j < 13 else (P2_13(x, y, m) if j < 14 else P2_14(x, y, m))))) if j < 15 else ((((P2_15(x, y, m) if j < 16 else P2_16(x, y, m)) if j < 17 else (P2_17(x, y, m) if j < 18 else P2_18(x, y, m))) if j < 19 else … (3459 more characters)
def S0f(j: Nat, k: Nat) -> Real:
    return ((((((S0_0(k) if j < 1 else (S0_1(k) if j < 2 else S0_2(k))) if j < 3 else ((S0_3(k) if j < 4 else S0_4(k)) if j < 5 else (S0_5(k) if j < 6 else S0_6(k)))) if j < 7 else (((S0_7(k) if j < 8 else S0_8(k)) if j < 9 else (S0_9(k) if j < 10 else S0_10(k))) if j < 11 else ((S0_11(k) if j < 12 else S0_12(k)) if j < 13 else (S0_13(k) if j < 14 else S0_14(k))))) if j < 15 else ((((S0_15(k) if j < 16 else S0_16(k)) if j < 17 else (S0_17(k) if j < 18 else S0_18(k))) if j < 19 else ((S0_19(k) if j < 20 else S0_20(k)) if j < 21 else (S0_21(k) if j < 22 else S0_22(k)))) if j < 23 else (((S0_23(k … (2703 more characters)
def S2f(j: Nat, x: Nat, y: Nat, m: Nat) -> Real:
    return ((((((S2_0(x, y, m) if j < 1 else (S2_1(x, y, m) if j < 2 else S2_2(x, y, m))) if j < 3 else ((S2_3(x, y, m) if j < 4 else S2_4(x, y, m)) if j < 5 else (S2_5(x, y, m) if j < 6 else S2_6(x, y, m)))) if j < 7 else (((S2_7(x, y, m) if j < 8 else S2_8(x, y, m)) if j < 9 else (S2_9(x, y, m) if j < 10 else S2_10(x, y, m))) if j < 11 else ((S2_11(x, y, m) if j < 12 else S2_12(x, y, m)) if j < 13 else (S2_13(x, y, m) if j < 14 else S2_14(x, y, m))))) if j < 15 else ((((S2_15(x, y, m) if j < 16 else S2_16(x, y, m)) if j < 17 else (S2_17(x, y, m) if j < 18 else S2_18(x, y, m))) if j < 19 else … (3459 more characters)
def Q0f(j: Nat, k: Nat) -> Real:
    return Q0a125(j, k)
def G2f(j: Nat, x: Nat, y: Nat, m: Nat) -> Real:
    return G2a125(j, x, y, m)
def PCf(j: Nat, x: Nat, y: Nat, m: Nat) -> Real:
    return PCa125(j, x, y, m)
def pS(j: Nat, k: Nat) -> Real:
    return (P0f(j, k) if k < np(j) else 0) if j < NN and k < KK else 0
def sS(j: Nat, k: Nat) -> Real:
    return (S0f(j - d1(k // TH), k) if d1(k // TH) <= j and k < nr(j - d1(k // TH)) else 0) if j < NN and k < KK else 0
def pWrong(j: Nat, x: Nat, b: Nat) -> Real:
    @table(TH)
    def inner(m: Nat) -> Real:
        return sum(Ev(x, i) * pS(j, TH * (TH * b + m) + i) for i in range(TH))
    return sum(abs(sum(Ev(y, i) * inner(i) for i in range(TH)) - (xp(j) * P2f(j, x, y, b) if pl(b) <= j and j < ph(b) else 0)) for y in range(TP))
def sWrong(j: Nat, x: Nat, b: Nat) -> Real:
    @table(TH)
    def inner(m: Nat) -> Real:
        return sum(Er(x, i) * sS(j, TH * (TH * b + m) + i) for i in range(TH))
    return sum(abs(sum(Er(y, i) * inner(i) for i in range(TH)) - (xp(j) * S2f(j - d2(b), x, y, b) if sl(b) <= j and j < sh(b) else 0)) for y in range(TP))
assert all(all(pWrong(j, x, b) == 0 for x in range(TP)) if pl(b) <= j and j < ph(b) else  # fact: pvalues
           all(pS(j, TH * (TH * b + m) + i) == 0 for m in range(TH) for i in range(TH)) for j in range(NN) for b in range(NB))
assert all(all(sWrong(j, x, b) == 0 for x in range(TP)) if sl(b) <= j and j < sh(b) else  # fact: svalues
           all(sS(j, TH * (TH * b + m) + i) == 0 for m in range(TH) for i in range(TH)) for j in range(NN) for b in range(NB))
@table(2 * KK)
def pv(k: Nat) -> Real:
    return sum(pS(j, k) for j in range(NN))
MP = sum(abs(pS(j, k)) * xi(j) for k in range(KK) for j in range(NN))
MS = sum(abs(sS(j, k)) * xi(j) for k in range(KK) for j in range(NN))
MM = sum(abs(muS(j)) * xi(j) for j in range(NN))
MQ = KK * (CC * MP * MP)
@table(56)
def tilted(i: Nat) -> Real:
    return sum(abs(pv(k)) * (real(2) ** i) ** k for k in range(2 * KK))
@table(2 * KK)
def qSize(l: Nat) -> Real:
    return tilted(slope(l)) ** 2 / (real(2) ** slope(l)) ** l
@table(3, 649)
def wNorm(c: Nat, g: Nat) -> Real:
    return sum(abs(wS(c, g, j)) * xi(j) for j in range(NN))
@table(3, 649)
def wDefect(c: Nat, g: Nat) -> Real:
    ratio = rg(c, g) if cs(c) * g < KK else 0
    return abs(sum(ratio * wS(c, g, j) - wS(c, g + 1, j) for j in range(NN)))
@table(3, 649)
def wError(c: Nat, g: Nat) -> Real:
    return (abs(CZ * om(c, 0) - sum(wS(c, 0, j) for j in range(NN))) if g == 0 else
            rg(c, g - 1) * wError(c, g - 1) + wDefect(c, g - 1) if cs(c) * g < KK else 0)

# ---- The residual of the Gross-Pitaevskii equation. Its tables are freed before the next ones are made. ----
def gPart(j: Nat, x: Nat, y: Nat, m: Nat, b: Nat, low: Nat, high: Nat) -> Real:
    return sum(P2f(low + i, x, y, b) * S2f(j - (low + i) - d2(m + b), x, y, m + b) for i in range(high - low))
def gWhole(j: Nat, x: Nat, y: Nat, m: Nat) -> Real:
    return (G2f(j - d3(m), x, y, m) + scaled(j, x, y, sum(
        gPart(j, x, y, m, b, glo(j, m, b), flo(j, m, b)) + gPart(j, x, y, m, b, fhi(j, m, b), ghi(j, m, b)) if flo(j, m, b) < fhi(j, m, b) else
        gPart(j, x, y, m, b, glo(j, m, b), ghi(j, m, b)) for b in range(NB))) if d3(m) <= j and j - d3(m) < NT and m < ng(j - d3(m)) else
        scaled(j, x, y, sum(gPart(j, x, y, m, b, glo(j, m, b), ghi(j, m, b)) for b in range(NB))))
def dp(k: Nat, j: Nat) -> Real:
    return rc(0, k) * sum(0 if pS(i, k) == 0 else pS(i, k) * dS(k, j - i) for i in range(j + 1))
def dpCut(k: Nat) -> Nat:
    return min(pcut(k), NN - pshift(k))
def dpError(k: Nat) -> Real:
    return (rc(0, k) * (CC * MP * (real(SS * k + OO + 1) * wNorm(0, k // cs(0)) + CC * MM * wNorm(0, k // cs(0)))) * xp(dpCut(k))
            + abs(rc(0, k) * (real(SS * k + OO + 1) - MU) * pv(k)) * wError(0, k // cs(0)))
def rowErrors(n: Nat) -> Real:
    @table(n, TP, TP, NB + 2)
    def g2(j: Nat, x: Nat, y: Nat, m: Nat) -> Real:
        return gWhole(j, x, y, m)
    @table(n, TP, TH * NB + 1)
    def g1(j: Nat, x: Nat, l: Nat) -> Real:
        return sum(backward(l, y, g2(j, x, xa(y), l // TH), g2(j, x, xb(y), l // TH),
                   g2(j, x, xa(y), l // TH + 1), g2(j, x, xb(y), l // TH + 1)) for y in range(TH))
    def g0(j: Nat, l: Nat) -> Real:
        return unscaled(sum(backward(l, y, g1(j, xa(y), l // TH), g1(j, xb(y), l // TH),
                   g1(j, xa(y), l // TH + 1), g1(j, xb(y), l // TH + 1)) for y in range(TH)))
    @table(KK)
    def defect(k: Nat) -> Real:
        return abs(sum((g0(j, k) if j < n else 0) + (dp(k, j - pshift(k)) if pshift(k) <= j and j < pshift(k) + dpCut(k) else 0) for j in range(NN)))
    return sum((defect(k) + KK * (CC * MP * MS) * xp(n) + dpError(k)) / sqrt(om(0, k)) for k in range(KK))
ROWS = show(rowErrors(GC) / CZ)

# ---- The remaining slices of the square, which only the energy needs. ----
def Qdlate(x: Nat, y: Nat, a: Nat, b: Nat, low: Nat, top: Nat, n: Nat) -> Real:
    return 0 if n == 0 else corrected(
        sum(crossed(P2f(low + 2 * i, x, y, a), P2f(top - 2 * i - 1, x, y, b), P2f(low + 2 * i + 1, x, y, a), P2f(top - 2 * i, x, y, b)) for i in range(n // 2)),
        PCf(low + 2 * (n // 2) - 1, x, y, a), PCf(low - 1, x, y, a), PCf(top, x, y, b), PCf(top - 2 * (n // 2), x, y, b),
        n, P2f(low + (n - 1), x, y, a), P2f(top - (n - 1), x, y, b))
@table(89, TP, TP, NB)
def Q2late(t: Nat, x: Nat, y: Nat, m: Nat) -> Real:
    j = t + NT
    return scaled(j, x, y, sum(twice(b, m) * Qdlate(x, y, b, m - b, qlo(j, m, b), j - qlo(j, m, b), qcnt(j, m, b))
                               for b in range(m // 2 + 1))) if TH * m < nq(j) else 0
@table(89, TP, TH * NB)
def Q1late(t: Nat, x: Nat, l: Nat) -> Real:
    return (sum(forward(l, y, Q2late(t, x, xa(y), l // TH), Q2late(t, x, xb(y), l // TH),
                   Q2late(t, x, xa(y), l // TH - 1), Q2late(t, x, xb(y), l // TH - 1)) for y in range(TH)) if l < nq(t + NT) else 0)
@table(89, KK)
def Q0late(t: Nat, l: Nat) -> Real:
    return (unscaled(sum(forward(l, y, Q1late(t, xa(y), l // TH), Q1late(t, xb(y), l // TH),
                   Q1late(t, xa(y), l // TH - 1), Q1late(t, xb(y), l // TH - 1)) for y in range(TH))) if l // TH < nq(t + NT) else 0)
def qS(j: Nat, l: Nat) -> Real:
    return ((Q0f(j, l) if j < NT else Q0late(j - NT, l)) if l // TH < nq(j) else 0 if j < NN and zq(j) <= l else
            sum(pS(i, a) * pS(j - i, l - a) for i in range(j + 1) for a in range(l + 1)))
assert all(np(i) + np(j - i) <= zq(j) + 1 for j in range(NN) for i in range(j + 1))  # fact: support
def wq(l: Nat, j: Nat) -> Real:
    return rc(2, l) * sum(0 if wS(2, l // cs(2), i) == 0 else wS(2, l // cs(2), i) * qS(j - i, l) for i in range(j + 1))
def wqCut(l: Nat) -> Nat:
    return min(scut(l), NN - d1(l // TH))
@table(2 * KK)
def sError(l: Nat) -> Real:
    return (abs(sum((wq(l, j - d1(l // TH)) if d1(l // TH) <= j and j < d1(l // TH) + wqCut(l) else 0) - sS(j, l) for j in range(NN)))
            + rc(2, l) * (CC * wNorm(2, l // cs(2)) * MQ) * xp(wqCut(l)) + rc(2, l) * (wError(2, l // cs(2)) * qSize(l))
            if l < KK else CZ * om(2, l) * qSize(l))
PAIRS = show(sum(sError(l) / sqrt(om(2, l)) for l in range(2 * KK)) / CZ)
MASS = sum(sqrt(om(0, k)) * abs(pv(k)) for k in range(2 * KK))
RESIDUAL = real(2 * KK) * (ROWS + PAIRS * MASS) ** 2

# ---- The norm (c = 0), trap energy (1) and interaction (2), by Horner's rule over groups of coefficients. ----
def aS(c: Nat, j: Nat, k: Nat) -> Real:
    return qS(j, k) if c == 2 else pS(j, k)
def aNorm(c: Nat) -> Real:
    return MQ if c == 2 else MP
def groups(c: Nat) -> Nat:
    return KK // grp(c)
def hCut(c: Nat, g: Nat) -> Nat:
    return min(hcut(c, g), NN)
@table(3, 972, 72 + 1)
def hRatio(c: Nat, g: Nat, i: Nat) -> Real:
    return rt(c, grp(c) * g, i) if g < groups(c) else 0
@table(3, 972, NN)
def groupSum(c: Nat, g: Nat, j: Nat) -> Real:
    return sum(hRatio(c, g, k) * sum(0 if aS(c, i, grp(c) * g + k) == 0 else twice(i, j) * aS(c, i, grp(c) * g + k) * aS(c, j - i, grp(c) * g + k)
                                     for i in range(j // 2 + 1)) for k in range(grp(c))) if j < hCut(c, g) else 0
@table(3, 972 + 1, 2 * NN + 4)
def hornerStep(c: Nat, n: Nat, z: Nat) -> Real:
    return (0 if n == 0 else 0 if groups(c) < n or hCut(c, groups(c) - n) <= z // 2 else
            groupSum(c, groups(c) - n, 0) + hRatio(c, groups(c) - n, grp(c)) * (hornerStep(c, n - 1, 1) + hornerStep(c, n - 1, 3)) if z == 0 else
            rounded(hornerStep(c, n, z - 1), 0, z // 2) if z % 2 == 1 else
            hornerStep(c, n, z - 2) - hornerStep(c, n, z - 1) + groupSum(c, groups(c) - n, z // 2)
            + hRatio(c, groups(c) - n, grp(c)) * hornerStep(c, n - 1, z + 3))
def hS(c: Nat, g: Nat, j: Nat) -> Real:
    return hornerStep(c, groups(c) - g, 2 * j + 1) if j < NN and g < groups(c) else 0
def hError(c: Nat) -> Real:
    return (sum(om(c, grp(c) * g) * (abs(sum(groupSum(c, g, j) + hRatio(c, g, grp(c)) * hS(c, g + 1, j) - hS(c, g, j) for j in range(NN)))
                                     + sum(hRatio(c, g, k) * (CC * aNorm(c) * aNorm(c)) for k in range(grp(c))) * xp(hCut(c, g)))
                for g in range(groups(c)))
            + sum(om(c, grp(c) * groups(c) + k) * (qSize(grp(c) * groups(c) + k) if c == 2 else abs(pv(grp(c) * groups(c) + k))) ** 2
                  for k in range(2 * KK - grp(c) * groups(c))))

# Left out here: 6 repetitive lines, which define kappaDigit, energyDigit.

# The slices of the three sums, the chemical potential (3), coupling / (4 pi) (4) and the energy (5).
@table(6, NN)
def fS(c: Nat, j: Nat) -> Real:
    return (om(c, 0) * hS(c, 0, j) if c < 3 else muS(j) if c == 3 else
            ((kappaDigit(j) if c == 4 else energyDigit(j)) * xp(j + 1) if j < NL else 0)) if j < NN else 0
def fV(c: Nat) -> Real:
    return sum(fS(c, j) for j in range(NN))
def fN(c: Nat) -> Real:
    return sum(abs(fS(c, j)) * xi(j) for j in range(NN))
@table(6, 6, NF)
def fP(a: Nat, b: Nat, j: Nat) -> Real:
    return sum(fS(a, i) * fS(b, j - i) for i in range(j + 1))
def fM(a: Nat, b: Nat) -> Real:
    return CC * fN(a) * fN(b)
DB = 761900
DELTA = show((1 / 2) ** DB)
assert NL <= NN and 1 <= fV(0) - DELTA and 1 <= 2 * kappa and all(abs(fV(c)) + DELTA <= 10000 for c in range(6))  # fact: sizes
ERROR0 = show(hError(0))
ERROR1 = show(hError(1))
ERROR2 = show(hError(2))
# These sums cancel exactly only if they are added in order. Inside a table of eight entries, they aren't split between cores.
@table(8)
def lowDefect(copy: Nat) -> Real:
    return abs(sum(2 * (fP(4, 5, j) - fP(4, 3, j)) - (fS(1, j) - fP(3, 0, j) + 1 / 2 * fS(2, j)) for j in range(NF)))
@table(8)
def highDefect(copy: Nat) -> Real:
    return abs(sum(fP(1, 0, j) + fP(4, 2, j) - sum(fS(5, i) * fP(0, 0, j - i) for i in range(j + 1)) for j in range(NF)))
LOW = show(lowDefect(0) + (2 * (fM(4, 5) + fM(4, 3)) + (fN(1) + fM(3, 0) + 1 / 2 * fN(2))) * xp(NF))
HIGH = show(highDefect(0) + (fM(1, 0) + fM(4, 2) + CC * fN(5) * fM(0, 0)) * xp(NF))
assert ERROR0 <= DELTA and ERROR1 <= DELTA and ERROR2 <= DELTA and LOW <= DELTA and HIGH <= DELTA  # fact: errors

# ---- Low energy forces a state into a ball where the energy is convex (lean/Local.lean). ----
def local(i: Nat) -> Real: ...
EPS = local(0)
LAM = local(1)
DIST = local(2)
SPLIT = local(3)
NU = local(4)
assert 0 < EPS  # fact: eps
assert all(0 < cw(i) and (  # fact: chain
    (0 < u0(i) and EPS / cw(i) <= u0(i) * rad(i)) if i == A1 or i == A2 else
    (max(tx(i), max(ty(i), tz(i))) < NM + 1 and max(order(tx(i)), max(order(ty(i)), order(tz(i)))) < order(i)
     and (i + ty(i) == tx(i) + tz(i) or crho(i) == 0) and rad(tx(i)) < abs(u0(tx(i)))
     and EPS / cw(i) + rad(tx(i)) * abs(u0(i))
     + abs(crho(i)) * (rad(ty(i)) * (abs(u0(tz(i))) + rad(tz(i))) + abs(u0(ty(i))) * rad(tz(i)))
     + abs(crho(i) * u0(ty(i)) * u0(tz(i)) - u0(tx(i)) * u0(i)) <= (abs(u0(tx(i))) - rad(tx(i))) * rad(i)))
    for i in range(NM + 1))
@table(2 * NM)
def pair0(L: Nat) -> Real:
    return sum(beta(a, L - a) * u0(a) * u0(L - a) for a in range(L + 1))
@table(2 * NM, 2 * NM)
def jac0(L: Nat, a: Nat) -> Real:
    return beta(a, L - a) * u0(L - a) if a <= L else 0
def hess0(sigma: Real, pin: Real, a: Nat, b: Nat) -> Real:
    return ((real(a) + 1 - NU + (pin if a == A1 or a == A2 else 0) if a == b else 0)
            + sigma * (pair0(a + b) * beta(a, b) if a + b < 2 * NM else 0)
            + 4 * kappa * (1 - SPLIT) * sum(jac0(L, a) * jac0(L, b) for L in range(2 * NM)))
assert (0 < LAM and 0 < DIST and DIST < 1 and 0 < SPLIT and SPLIT < 1  # fact: convex
        and sum(u0(n) ** 2 for n in range(NM)) <= 2 and NU <= 2 * NM
        and MU + LAM + kappa * (10 * DIST + (17 * DIST ** 2 + 17 / 16 * sum(rad(i) ** 2 for i in range(NM + 1))) / SPLIT) <= NU
        and psd(2 * NM, lambda a, b: hess0(2 * kappa, 0, a, b))
        and psd(2 * NM, lambda a, b: hess0(-(2 * kappa), 1000, a, b)))
SCALE = sqrt(1 / (2 * kappa))
assert sum(((SCALE * sqrt(om(0, n // SS)) * pv(n // SS) if n % SS == OO else 0) - u0(n)) ** 2  # fact: close
           for n in range(SS * KK + NM)) <= DIST ** 2
assert show(RESIDUAL / LAM) <= DELTA and fV(5) <= E0 + EPS ** 2  # fact: last
```

The certificate's arrays, by value or by size: gamRows: 819 × 40; gamStart: 41; centre: 39; cw: 40; crho: 40; rad: 40; tx: 40; ty: 40; tz: 40; order: 40; local = [4.1765776253326026e-07, 0.00015752400144817096, 3.299174971424279e-07, 0.00039098210485829826, 14.663634387022126]; pl = [0, 9, 23, 39, 56, 74, 92, 111, 1000000]; phEnd = [108, 108, 110, 113, 116, 119, 123, 126, 0]; sStart: 21; shEnd = [157, 157, 156, 155, 154, 152, 150, 147, 144]; d1: 324; d2 = [47, 50, 48, 45, 41, 36, 31, 26, 20, 0, 0, 0, 0, 0, 0, 0, 0, 0, 0, 0, 0]; d3 = [51, 54, 52, 49, 45, 40, 35, 29, 24, 0, 0]; slag: 324; np: 263; nr: 263; nq: 263; zq: 263; ng: 126; cs = [18, 1, 36]; cn: 3 × 650; ctop: 3 × 650; leadBits: 11664; plo: 11664; phi: 11664; stageStart: 127; stageWords = [117, 111, 111, 111]; rowStart: 11665; rowWords: 11664; termKind: 325 × 156; termLag: 325 × 156; termIndex: 325 × 156; termBlock: 325 × 156; terms: 126 × 325; scut: 11664; qfirst: 11664; sfirst: 11664; stop: 11664; slope: 23328; pcut: 11664; pshift: 11664; grp = [72, 72, 12]; hcut: 3 × 972; words: 4199722; dim = [36, 71, 9, 263, 156, 216, 165076]; pta: 71; ptb: 71.

The calls to `show` printed:

```text
[1.661317201936093013114630e-114688 +/- 3.46e-114713]
[3.115795185049346601137423e-114708 +/- 3.68e-114733]
[1.763208264208568018445816e-229355 +/- 1.58e-229380]
[1.773896643416550842242990e-229404 +/- 3.51e-229429]
[4.601705987050099924610569e-229401 +/- 3.50e-229426]
[2.074490144910076399539459e-229401 +/- 6.96e-229427]
[1.548014329259790317196143e-229381 +/- 3.80e-229406]
[7.391223974363413700630274e-229380 +/- 4.51e-229405]
[4.087294164871309595449906e-229368 +/- 5.38e-229394]
```

## Proof

Comments that start with `-->` or `/->` are Lean's own output: what is new in the first goal and its hypotheses before the next tactic, apart from very long entries. In them, … is a subterm that hasn't changed since that goal or hypothesis was last shown.

```lean
/-! ## The energy in the Fock basis -/
noncomputable section
namespace LLL
open Finset ComplexConjugate

def bet (a b : ℕ) : ℝ := Real.sqrt (((a + b).choose a : ℝ) / 2 ^ (a + b))
/-- The amplitude of a pair with total angular momentum `L` and no relative one. -/
def amp (c d : ℕ → ℂ) (L : ℕ) : ℂ := ∑ a ∈ range (L + 1), bet a (L - a) * c a * d (L - a)
def nm (M : ℕ) (c : ℕ → ℂ) : ℝ := ∑ n ∈ range M, ‖c n‖ ^ 2
def kin (M : ℕ) (c : ℕ → ℂ) : ℝ := ∑ n ∈ range M, ((n : ℝ) + 1) * ‖c n‖ ^ 2
def en (κ : ℝ) (M : ℕ) (c : ℕ → ℂ) : ℝ := kin M c + κ * nm M (amp c c)
def kap : ℝ := coupling / (4 * Real.pi)
def fock (P : Polynomial ℂ) (n : ℕ) : ℂ := Real.sqrt (Real.pi * n.factorial) * P.coeff n

lemma nm_nonneg (M c) : 0 ≤ nm M c := sum_nonneg fun _ _ => sq_nonneg _

lemma radial {b : ℝ} (hb : 0 < b) (n : ℕ) : ∫ z : ℂ, ‖z‖ ^ n * Real.exp (-b * ‖z‖ ^ 2)
    = Real.pi * b ^ (-((n : ℝ) + 2) / 2) * Real.Gamma ((n + 2) / 2) := by
  have := Complex.integral_rpow_mul_exp_neg_mul_rpow (p := 2) (q := n) (by norm_num)
    (by linarith [n.cast_nonneg (α := ℝ)]) hb
  simpa using this

def mono (b : ℝ) (m n : ℕ) (z : ℂ) : ℂ := z ^ m * conj z ^ n * (Real.exp (-b * ‖z‖ ^ 2) : ℝ)

lemma mono_int {b : ℝ} (hb : 0 < b) (m n : ℕ) : Integrable (mono b m n) := by
  have h : Integrable fun z : ℂ => ‖z‖ ^ (m + n) * Real.exp (-b * ‖z‖ ^ 2) :=
    Integrable.of_integral_ne_zero (by rw [radial hb]; /-> ⊢ Real.pi * b ^ (-(↑(m + n) + 2) / 2) * Real.Gamma ((↑(m + n) + 2) / 2) ≠ 0 -/ positivity)
  refine h.mono' (Continuous.aestronglyMeasurable (by unfold mono; fun_prop)) (.of_forall fun z => ?_)
  --> z : ℂ  ⊢ ‖mono b m n z‖ ≤ ‖z‖ ^ (m + n) * Real.exp (-b * ‖z‖ ^ 2)
  simp only [mono, norm_mul, norm_pow, Complex.norm_conj, Complex.norm_real, Real.norm_eq_abs,
    Real.abs_exp, pow_add, le_refl]

lemma mono_val {b : ℝ} (hb : 0 < b) (m n : ℕ) :
    ∫ z, mono b m n z = if m = n then ((Real.pi * n.factorial / b ^ (n + 1) : ℝ) : ℂ) else 0 := by
  split_ifs with h
  --> h : m = n  ⊢ ∫ (z : ℂ), mono b m n z = ↑(Real.pi * ↑n.factorial / b ^ (n + 1))
  · subst h
    --> ⊢ ∫ (z : ℂ), mono b m m z = ↑(Real.pi * ↑m.factorial / b ^ (m + 1))
    have : ∀ z, mono b m m z = ((‖z‖ ^ (2 * m) * Real.exp (-b * ‖z‖ ^ 2) : ℝ) : ℂ) := fun z => by
      --> z : ℂ  ⊢ mono b m m z = ↑(‖z‖ ^ (2 * m) * Real.exp (-b * ‖z‖ ^ 2))
      rw [mono, ← mul_pow, Complex.mul_conj', pow_mul]; push_cast; /-> ⊢ (↑‖z‖ ^ 2) ^ m * Complex.exp (-↑b * ↑‖z‖ ^ 2) = (↑‖z‖ ^ 2) ^ m * Complex.exp (-↑b * ↑‖z‖ ^ 2) -/ rfl
    simp only [this]
    --> ⊢ ∫ (z : ℂ), ↑(‖z‖ ^ (2 * m) * Real.exp (-b * ‖z‖ ^ 2)) = ↑(Real.pi * ↑m.factorial / b ^ (m + 1))
    rw [integral_complex_ofReal, radial hb, show (((2 * m : ℕ) : ℝ) + 2) / 2 = m + 1 by push_cast; /-> ⊢ (2 * ↑m + 2) / 2 = ↑m + 1 -/ ring,
      show -(((2 * m : ℕ) : ℝ) + 2) / 2 = -((m + 1 : ℕ) : ℝ) by push_cast; /-> ⊢ -(2 * ↑m + 2) / 2 = -(↑m + 1) -/ ring,
      Real.Gamma_nat_eq_factorial, Real.rpow_neg hb.le, Real.rpow_natCast]
    --> ⊢ ↑(Real.pi * (b ^ (m + 1))⁻¹ * ↑m.factorial) = ↑(Real.pi * ↑m.factorial / b ^ (m + 1))
    congr 1; /-> ⊢ Real.pi * (b ^ (m + 1))⁻¹ * ↑m.factorial = Real.pi * ↑m.factorial / b ^ (m + 1) -/ ring
  --> h : ¬m = n  ⊢ ∫ (z : ℂ), mono b m n z = 0
  · have hd : (m : ℂ) - n ≠ 0 := sub_ne_zero.2 (by exact_mod_cast h)
    let w := Circle.exp (Real.pi / (m - n))
    have hw : (w : ℂ) ^ m * conj (w : ℂ) ^ n = -1 := by
      rw [Circle.coe_exp, ← Complex.exp_conj, ← Complex.exp_nat_mul, ← Complex.exp_nat_mul,
        ← Complex.exp_add, ← Complex.exp_pi_mul_I, map_mul, Complex.conj_ofReal, Complex.conj_I]
      --> ⊢ Complex.exp (↑m * (↑(Real.pi / (↑m - ↑n)) * Complex.I) + ↑n * (↑(Real.pi / (↑m - ↑n)) * -Complex.I)) = Complex.exp (↑Real.pi * Complex.I)
      congr 1; push_cast; field_simp; /-> ⊢ ↑m + -↑n = ↑m - ↑n -/ ring
    have h1 := (rotation w).measurePreserving.integral_comp
      (rotation w).toHomeomorph.measurableEmbedding (mono b m n)
    --> h1 : ∫ (x : ℂ), mono b m n ((rotation w) x) ∂volume = ∫ (y : ℂ), mono b m n y ∂volume
    have h2 : ∀ z, mono b m n (rotation w z) = -mono b m n z := fun z => by
      --> z : ℂ  ⊢ mono b m n ((rotation w) z) = -mono b m n z
      simp only [mono, rotation_apply, norm_mul, Circle.norm_coe, one_mul, map_mul, mul_pow]
      --> ⊢ ↑w ^ m * z ^ m * ((starRingEnd ℂ) ↑w ^ n * (starRingEnd ℂ) z ^ n) * ↑(Real.exp (-b * ‖z‖ ^ 2)) = -(z ^ m * (starRingEnd ℂ) z ^ n * ↑(Real.exp (-b * ‖z‖ ^ 2)))
      linear_combination z ^ m * conj z ^ n * (Real.exp (-b * ‖z‖ ^ 2) : ℝ) * hw
    simp only [h2, integral_neg] at h1
    --> h1 : -∫ (a : ℂ), mono b m n a ∂volume = ∫ (a : ℂ), mono b m n a ∂volume
    linear_combination (-1 / 2) * h1

lemma gauss {b : ℝ} (hb : 0 < b) (Q : Polynomial ℂ) {M : ℕ} (h : Q.natDegree < M) :
    Integrable (fun z => ‖Q.eval z‖ ^ 2 * Real.exp (-b * ‖z‖ ^ 2)) ∧
    ∫ z, ‖Q.eval z‖ ^ 2 * Real.exp (-b * ‖z‖ ^ 2)
      = ∑ n ∈ range M, Real.pi * n.factorial / b ^ (n + 1) * ‖Q.coeff n‖ ^ 2 := by
  have e : ∀ z, ((‖Q.eval z‖ ^ 2 * Real.exp (-b * ‖z‖ ^ 2) : ℝ) : ℂ)
      = ∑ m ∈ range M, ∑ n ∈ range M, Q.coeff m * conj (Q.coeff n) * mono b m n z := fun z => by
    --> z : ℂ
    --> ⊢ ↑(‖Polynomial.eval z Q‖ ^ 2 * Real.exp (-b * ‖z‖ ^ 2)) = ∑ m ∈ range M, ∑ n ∈ range M, Q.coeff m * (starRingEnd ℂ) (Q.coeff n) * mono b m n z
    rw [Complex.ofReal_mul, Complex.ofReal_pow, ← Complex.mul_conj', Polynomial.eval_eq_sum_range' h,
      map_sum, sum_mul_sum]
    --> ⊢ (∑ i ∈ range M, ∑ j ∈ range M, Q.coeff i * z ^ i * (starRingEnd ℂ) (Q.coeff j * z ^ j)) * ↑(Real.exp (-b * ‖z‖ ^ 2)) = …
    simp only [sum_mul, mono, map_mul, map_pow]
    --> ⊢ ∑ x ∈ range M, ∑ i ∈ range M, Q.coeff x * z ^ x * ((starRingEnd ℂ) (Q.coeff i) * (starRingEnd ℂ) z ^ i) * ↑(Real.exp (-b * ‖z‖ ^ 2)) = ∑ m ∈ range M, ∑ n ∈ range M, … * (z ^ m * (starRingEnd ℂ) z ^ n * ↑(Real.exp (-b * ‖z‖ ^ 2)))
    exact sum_congr rfl fun _ _ => sum_congr rfl fun _ _ => by ring
  have i1 := fun m n => (mono_int hb m n).const_mul (Q.coeff m * conj (Q.coeff n))
  --> i1 : ∀ (m n : ℕ), Integrable (fun x => Q.coeff m * (starRingEnd ℂ) (Q.coeff n) * mono b m n x) volume
  have i2 := fun m => integrable_finsetSum (range M) fun n _ => i1 m n
  --> i2 : ∀ (m : ℕ), Integrable (fun a => ∑ i ∈ range M, Q.coeff m * (starRingEnd ℂ) (Q.coeff i) * mono b m i a) volume
  have i3 := integrable_finsetSum (range M) fun m _ => i2 m
  --> i3 : Integrable (fun a => ∑ i ∈ range M, ∑ i_1 ∈ range M, Q.coeff i * (starRingEnd ℂ) (Q.coeff i_1) * mono b i i_1 a) volume
  constructor
  --> ⊢ Integrable (fun z => ‖Polynomial.eval z Q‖ ^ 2 * Real.exp (-b * ‖z‖ ^ 2)) volume
  · simp only [← e] at i3
    --> i3 : Integrable (fun a => ↑(‖Polynomial.eval a Q‖ ^ 2 * Real.exp (-b * ‖a‖ ^ 2))) volume
    exact i3.re
  --> ⊢ ∫ (z : ℂ), ‖Polynomial.eval z Q‖ ^ 2 * Real.exp (-b * ‖z‖ ^ 2) = ∑ n ∈ range M, Real.pi * ↑n.factorial / b ^ (n + 1) * ‖Q.coeff n‖ ^ 2
  · apply Complex.ofReal_injective
    --> ⊢ ↑(∫ (z : ℂ), …) = ↑(∑ n ∈ range M, …)
    rw [← integral_complex_ofReal]
    --> ⊢ ∫ (x : ℂ), ↑(‖Polynomial.eval x Q‖ ^ 2 * Real.exp (-b * ‖x‖ ^ 2)) = …
    simp only [e]
    --> ⊢ ∫ (x : ℂ), ∑ m ∈ range M, ∑ n ∈ range M, Q.coeff m * (starRingEnd ℂ) (Q.coeff n) * mono b m n x = …
    rw [integral_finsetSum _ fun m _ => i2 m, Complex.ofReal_sum]
    --> ⊢ ∑ i ∈ range M, ∫ (a : ℂ), ∑ i_1 ∈ range M, Q.coeff i * (starRingEnd ℂ) (Q.coeff i_1) * mono b i i_1 a = ∑ i ∈ range M, ↑(Real.pi * ↑i.factorial / b ^ (i + 1) * ‖Q.coeff i‖ ^ 2)
    refine sum_congr rfl fun m hm => ?_
    --> m : ℕ;  hm : m ∈ range M
    --> ⊢ ∫ (a : ℂ), ∑ i ∈ range M, Q.coeff m * (starRingEnd ℂ) (Q.coeff i) * mono b m i a = ↑(Real.pi * ↑m.factorial / b ^ (m + 1) * ‖Q.coeff m‖ ^ 2)
    rw [integral_finsetSum _ fun n _ => i1 m n]
    --> ⊢ ∑ i ∈ range M, ∫ (a : ℂ), … = …
    simp only [integral_const_mul, mono_val hb, mul_ite, mul_zero, sum_ite_eq, hm, if_true,
      Complex.mul_conj']
    --> ⊢ ↑‖Q.coeff m‖ ^ 2 * ↑(Real.pi * ↑m.factorial / b ^ (m + 1)) = …
    push_cast; /-> ⊢ ↑‖Q.coeff m‖ ^ 2 * (↑Real.pi * ↑m.factorial / ↑b ^ (m + 1)) = ↑Real.pi * ↑m.factorial / ↑b ^ (m + 1) * ↑‖Q.coeff m‖ ^ 2 -/ ring

lemma bet_sq (a b : ℕ) : bet a b ^ 2 = ((a + b).choose a : ℝ) / 2 ^ (a + b) :=
  Real.sq_sqrt (by positivity)

lemma bet_nonneg (a b : ℕ) : 0 ≤ bet a b := Real.sqrt_nonneg _

lemma amp_fock (P : Polynomial ℂ) (L : ℕ) :
    amp (fock P) (fock P) L = Real.sqrt (Real.pi ^ 2 * L.factorial / 2 ^ L) * (P * P).coeff L := by
  rw [Polynomial.coeff_mul, Nat.sum_antidiagonal_eq_sum_range_succ_mk, mul_sum]
  --> ⊢ amp (fock P) (fock P) L = ∑ i ∈ range L.succ, … * (P.coeff (i, L - i).1 * P.coeff (i, L - i).2)
  refine sum_congr rfl fun a ha => ?_
  --> a : ℕ;  ha : a ∈ range L.succ
  --> ⊢ ↑(bet a (L - a)) * fock P a * fock P (L - a) = … * (P.coeff (a, L - a).1 * P.coeff (a, L - a).2)
  obtain ⟨b, rfl⟩ := Nat.exists_eq_add_of_le (mem_range_succ_iff.1 ha)
  --> b : ℕ;  ha : a ∈ range (a + b).succ
  --> ⊢ ↑(bet a (a + b - a)) * fock P a * fock P (a + b - a) = ↑√(Real.pi ^ 2 * ↑(a + b).factorial / 2 ^ (a + b)) * (P.coeff (a, a + b - a).1 * P.coeff (a, a + b - a).2)
  have : Real.sqrt (Real.pi ^ 2 * (a + b).factorial / 2 ^ (a + b))
      = bet a b * Real.sqrt (Real.pi * a.factorial) * Real.sqrt (Real.pi * b.factorial) := by
    rw [bet, ← Real.sqrt_mul (by positivity), ← Real.sqrt_mul (by positivity), Nat.cast_add_choose]
    --> ⊢ … = √(↑(a + b).factorial / (↑a.factorial * ↑b.factorial) / 2 ^ (a + b) * (Real.pi * ↑a.factorial) * (Real.pi * ↑b.factorial))
    congr 1; /-> ⊢ Real.pi ^ 2 * ↑(a + b).factorial / 2 ^ (a + b) = … * (Real.pi * ↑b.factorial) -/ field_simp
  simp only [this, fock, Nat.add_sub_cancel_left, Complex.ofReal_mul]; /-> ⊢ ↑(bet a b) * (↑√(Real.pi * ↑a.factorial) * P.coeff a) * (↑√(Real.pi * ↑b.factorial) * P.coeff b) = ↑(bet a b) * ↑√(Real.pi * ↑a.factorial) * ↑√(Real.pi * ↑b.factorial) * (P.coeff a * P.coeff b) -/ ring

lemma fock_energy (P : Polynomial ℂ) {M : ℕ} (h : 2 * P.natDegree < M) :
    ∫ z, density P z = nm M (fock P) ∧ energy P = en kap M (fock P) := by
  have hs : ∀ (x : ℝ) (z : ℂ), 0 ≤ x → ‖(Real.sqrt x : ℂ) * z‖ ^ 2 = x * ‖z‖ ^ 2 := fun x z hx => by
    --> x : ℝ;  z : ℂ;  hx : 0 ≤ x  ⊢ ‖↑√x * z‖ ^ 2 = x * ‖z‖ ^ 2
    rw [norm_mul, mul_pow, Complex.norm_real, Real.norm_eq_abs, sq_abs, Real.sq_sqrt hx]
  have hf : ∀ n, ‖fock P n‖ ^ 2 = Real.pi * n.factorial * ‖P.coeff n‖ ^ 2 :=
    fun n => hs _ _ (by positivity)
  constructor
  --> ⊢ ∫ (z : ℂ), density P z = nm M (fock P)
  · simpa [density, nm, hf] using (gauss one_pos P (M := M) (by omega)).2
  --> ⊢ energy P = en kap M (fock P)
  · have h1 := gauss one_pos (Polynomial.X * P) (M := M + 1)
      (Polynomial.natDegree_mul_le.trans_lt (by simp; /-> ⊢ 1 + P.natDegree ≤ M -/ omega))
    --> h1 : Integrable (fun z => ‖Polynomial.eval z (Polynomial.X * P)‖ ^ 2 * Real.exp (-1 * ‖z‖ ^ 2)) volume ∧ ∫ (z : ℂ), ‖Polynomial.eval z (Polynomial.X * P)‖ ^ 2 * Real.exp (-1 * ‖z‖ ^ 2) = ∑ n ∈ range (M + 1), Real.pi * ↑n.factorial / 1 ^ (n + 1) * ‖(Polynomial.X * P).coeff n‖ ^ 2
    have h2 := gauss two_pos (P * P) (M := M) (Polynomial.natDegree_mul_le.trans_lt (by omega))
    --> h2 : Integrable (fun z => ‖Polynomial.eval z (P * P)‖ ^ 2 * Real.exp (-2 * ‖z‖ ^ 2)) volume ∧ ∫ (z : ℂ), ‖Polynomial.eval z (P * P)‖ ^ 2 * Real.exp (-2 * ‖z‖ ^ 2) = ∑ n ∈ range M, Real.pi * ↑n.factorial / 2 ^ (n + 1) * ‖(P * P).coeff n‖ ^ 2
    have e : ∀ z : ℂ, ‖z‖ ^ 2 * density P z + coupling / 2 * density P z ^ 2
        = ‖(Polynomial.X * P).eval z‖ ^ 2 * Real.exp (-1 * ‖z‖ ^ 2)
          + coupling / 2 * (‖(P * P).eval z‖ ^ 2 * Real.exp (-2 * ‖z‖ ^ 2)) := fun z => by
      --> z : ℂ
      --> ⊢ ‖z‖ ^ 2 * density P z + coupling / 2 * density P z ^ 2 = ‖Polynomial.eval z (Polynomial.X * P)‖ ^ 2 * Real.exp (-1 * ‖z‖ ^ 2) + coupling / 2 * (‖Polynomial.eval z (P * P)‖ ^ 2 * Real.exp (-2 * ‖z‖ ^ 2))
      rw [show -2 * ‖z‖ ^ 2 = -‖z‖ ^ 2 + -‖z‖ ^ 2 by ring, Real.exp_add]
      --> ⊢ … = … + coupling / 2 * (‖Polynomial.eval z (P * P)‖ ^ 2 * (Real.exp (-‖z‖ ^ 2) * Real.exp (-‖z‖ ^ 2)))
      simp only [density, Polynomial.eval_mul, Polynomial.eval_X, norm_mul, neg_one_mul]; /-> ⊢ ‖z‖ ^ 2 * (‖Polynomial.eval z P‖ ^ 2 * Real.exp (-‖z‖ ^ 2)) + coupling / 2 * (‖Polynomial.eval z P‖ ^ 2 * Real.exp (-‖z‖ ^ 2)) ^ 2 = (‖z‖ * ‖Polynomial.eval z P‖) ^ 2 * Real.exp (-‖z‖ ^ 2) + coupling / 2 * ((‖Polynomial.eval z P‖ * ‖Polynomial.eval z P‖) ^ 2 * …) -/ ring
    simp only [energy, e]
    --> ⊢ ∫ (z : ℂ), ‖Polynomial.eval z (Polynomial.X * P)‖ ^ 2 * Real.exp (-1 * ‖z‖ ^ 2) + coupling / 2 * (‖Polynomial.eval z (P * P)‖ ^ 2 * Real.exp (-2 * ‖z‖ ^ 2)) = en kap M (fock P)
    rw [integral_add h1.1 (h2.1.const_mul _), integral_const_mul, h1.2, h2.2, sum_range_succ', en]
    --> ⊢ ∑ k ∈ range M, Real.pi * ↑(k + 1).factorial / 1 ^ (k + 1 + 1) * ‖(Polynomial.X * P).coeff (k + 1)‖ ^ 2 + Real.pi * ↑(Nat.factorial 0) / 1 ^ (0 + 1) * ‖(Polynomial.X * P).coeff 0‖ ^ 2 + coupling / 2 * ∑ n ∈ range M, Real.pi * ↑n.factorial / 2 ^ (n + 1) * ‖(P * P).coeff n‖ ^ 2 = kin M (fock P) + kap * nm M (amp (fock P) (fock P))
    congr 1
    --> ⊢ … = kin M (fock P)
    · simp only [kin, hf, Polynomial.coeff_X_mul, Polynomial.coeff_X_mul_zero, Nat.factorial_succ]
      --> ⊢ ∑ k ∈ range M, Real.pi * ↑((k + 1) * k.factorial) / 1 ^ (k + 1 + 1) * ‖P.coeff k‖ ^ 2 + … * ‖0‖ ^ 2 = ∑ x ∈ range M, (↑x + 1) * (Real.pi * ↑x.factorial * ‖P.coeff x‖ ^ 2)
      norm_num
      --> ⊢ ∑ x ∈ range M, Real.pi * ((↑x + 1) * ↑x.factorial) * ‖P.coeff x‖ ^ 2 = …
      exact sum_congr rfl fun _ _ => by ring
    --> ⊢ … = kap * nm M (amp (fock P) (fock P))
    · simp only [nm, mul_sum, amp_fock]
      --> ⊢ ∑ i ∈ range M, coupling / 2 * (Real.pi * ↑i.factorial / 2 ^ (i + 1) * ‖(P * P).coeff i‖ ^ 2) = ∑ i ∈ range M, kap * ‖↑√(Real.pi ^ 2 * ↑i.factorial / 2 ^ i) * (P * P).coeff i‖ ^ 2
      refine sum_congr rfl fun _ _ => ?_
      --> x✝ : x✝¹ ∈ range M
      --> ⊢ coupling / 2 * (Real.pi * ↑x✝¹.factorial / 2 ^ (x✝¹ + 1) * ‖(P * P).coeff x✝¹‖ ^ 2) = kap * ‖↑√(Real.pi ^ 2 * ↑x✝¹.factorial / 2 ^ x✝¹) * (P * P).coeff x✝¹‖ ^ 2
      rw [hs _ _ (by positivity), kap]; field_simp; /-> ⊢ coupling * ‖(P * P).coeff x✝¹‖ ^ 2 * 4 * 2 ^ x✝¹ = coupling * 2 * 2 ^ (x✝¹ + 1) * ‖(P * P).coeff x✝¹‖ ^ 2 -/ ring

theorem claim_of {b : ℝ} (M0 : ℕ) (h : ∀ M, M0 ≤ M → ∀ c, nm M c = 1 → b ≤ en kap M c) : Claim b := by
  intro P hP
  --> P : Polynomial ℂ;  hP : ∫ (z : ℂ), density P z = 1  ⊢ b ≤ energy P
  obtain ⟨h1, h2⟩ := fock_energy P (M := M0 + 2 * P.natDegree + 1) (by omega)
  --> h1 : ∫ (z : ℂ), density P z = nm (M0 + 2 * P.natDegree + 1) (fock P)
  --> h2 : energy P = en kap (M0 + 2 * P.natDegree + 1) (fock P)
  exact h2 ▸ h _ (by omega) _ (h1 ▸ hP)

lemma nm_smul (M : ℕ) (t : ℝ) (c : ℕ → ℂ) : nm M (fun n => t * c n) = t ^ 2 * nm M c := by
  simp [nm, mul_sum, mul_pow]

lemma amp_smul (t : ℝ) (c : ℕ → ℂ) :
    amp (fun n => t * c n) (fun n => t * c n) = fun L => (t ^ 2 : ℝ) * amp c c L := by
  ext L; simp only [amp, mul_sum]; /-> L : ℕ  ⊢ ∑ x ∈ range (L + 1), ↑(bet x (L - x)) * (↑t * c x) * (↑t * c (L - x)) = ∑ i ∈ range (L + 1), ↑(t ^ 2) * (↑(bet i (L - i)) * c i * c (L - i)) -/ exact sum_congr rfl fun _ _ => by push_cast; /-> x✝ : x✝¹ ∈ range (L + 1)  ⊢ ↑(bet x✝¹ (L - x✝¹)) * (↑t * c x✝¹) * (↑t * c (L - x✝¹)) = ↑t ^ 2 * (↑(bet x✝¹ (L - x✝¹)) * c x✝¹ * c (L - x✝¹)) -/ ring

lemma en_smul (κ : ℝ) (M : ℕ) (t : ℝ) (c : ℕ → ℂ) :
    en κ M (fun n => t * c n) = t ^ 2 * kin M c + κ * (t ^ 2) ^ 2 * nm M (amp c c) := by
  rw [en, amp_smul, nm_smul, mul_assoc]
  --> ⊢ (kin M fun n => ↑t * c n) + κ * ((t ^ 2) ^ 2 * nm M (amp c c)) = t ^ 2 * kin M c + κ * ((t ^ 2) ^ 2 * nm M (amp c c))
  simp [kin, mul_sum, mul_pow, mul_left_comm]

theorem not_claim {b : ℝ} {K M : ℕ} (c : ℕ → ℂ) (hc : ∀ n, K ≤ n → c n = 0) (hM : 2 * K ≤ M)
    (h0 : 0 < nm M c) (h : kin M c / nm M c + kap * nm M (amp c c) / nm M c ^ 2 < b) : ¬Claim b := by
  intro hb
  --> hb : Claim b  ⊢ False
  have M0 : M ≠ 0 := by rintro rfl; /-> hM : 2 * K ≤ 0;  h0 : 0 < nm 0 c;  h : kin 0 c / nm 0 c + kap * nm 0 (amp c c) / nm 0 c ^ 2 < b  ⊢ False -/ simp [nm] at h0
  set t := Real.sqrt (nm M c)⁻¹
  have ht : t ^ 2 = (nm M c)⁻¹ := Real.sq_sqrt (by positivity)
  let P : Polynomial ℂ := ∑ n ∈ range K, .monomial n (t * c n / Real.sqrt (Real.pi * n.factorial))
  have hP : ∀ n, P.coeff n = t * c n / Real.sqrt (Real.pi * n.factorial) := fun n => by
    --> n : ℕ  ⊢ P.coeff n = ↑t * c n / ↑√(Real.pi * ↑n.factorial)
    simp only [P, Polynomial.finsetSum_coeff, Polynomial.coeff_monomial, sum_ite_eq', mem_range]
    --> ⊢ (if n < K then ↑t * c n / ↑√(Real.pi * ↑n.factorial) else 0) = ↑t * c n / ↑√(Real.pi * ↑n.factorial)
    split_ifs with h
    --> h : n < K  ⊢ ↑t * c n / ↑√(Real.pi * ↑n.factorial) = ↑t * c n / ↑√(Real.pi * ↑n.factorial)
    · rfl
    --> h : ¬n < K  ⊢ 0 = ↑t * c n / ↑√(Real.pi * ↑n.factorial)
    · simp [hc n (by omega)]
  have hd : P.natDegree ≤ K - 1 :=
    Polynomial.natDegree_le_iff_coeff_eq_zero.2 fun n hn => by simp [hP, hc n (by omega)]
  have hf : fock P = fun n => t * c n := by
    ext n; rw [fock, hP, mul_div_cancel₀]
    --> n : ℕ  ⊢ ↑√(Real.pi * ↑n.factorial) ≠ 0
    exact Complex.ofReal_ne_zero.2 (by positivity)
  obtain ⟨h1, h2⟩ := fock_energy P (M := M) (by omega)
  --> h1 : ∫ (z : ℂ), density P z = nm M (fock P);  h2 : energy P = en kap M (fock P)
  have := hb P (by rw [h1, hf, nm_smul, ht]; /-> ⊢ (nm M c)⁻¹ * nm M c = 1 -/ field_simp)
  --> this : b ≤ energy P
  rw [h2, hf, en_smul, ht] at this
  --> this : b ≤ (nm M c)⁻¹ * kin M c + kap * (nm M c)⁻¹ ^ 2 * nm M (amp c c)
  exact absurd h (not_lt.2 (this.trans_eq (by field_simp)))

end LLL
end

/-! ## The sum-of-squares bound -/
noncomputable section
namespace LLL
open Finset ComplexConjugate

def Psd (n : ℕ) (m : ℕ → ℕ → ℝ) : Prop :=
  … (left out)

lemma Psd.congr {n m m'} (h : Psd n m) (e : ∀ i < n, ∀ j < n, m i j = m' i j) : Psd n m' := fun x =>
  (h x).trans_eq (sum_congr rfl fun i hi => sum_congr rfl fun j hj => by
    rw [e i (mem_range.1 hi) j (mem_range.1 hj)])

lemma sum_cut {α} [AddCommMonoid α] {f : ℕ → α} {n m : ℕ} (h : n ≤ m) (hf : ∀ i, n ≤ i → i < m → f i = 0) :
    ∑ i ∈ range m, f i = ∑ i ∈ range n, f i :=
  (sum_subset (range_mono h) fun i h1 h2 => hf i (by simpa using h2) (mem_range.1 h1)).symm

abbrev Ker := ℕ → ℕ → ℕ → ℕ → ℝ

def quart (n : ℕ) (c : ℕ → ℂ) (K : Ker) : ℝ :=
  ∑ a ∈ range n, ∑ b ∈ range n, ∑ x ∈ range n, ∑ y ∈ range n,
    K a b x y * (conj (c a * c b) * (c x * c y)).re

lemma quart_add (n c) (K J : Ker) :
    quart n c (fun a b x y => K a b x y + J a b x y) = quart n c K + quart n c J := by
  simp only [quart, add_mul, sum_add_distrib]

lemma quart_sub (n c) (K J : Ker) :
    quart n c (fun a b x y => K a b x y - J a b x y) = quart n c K - quart n c J := by
  simp only [quart, sub_mul, sum_sub_distrib]

lemma quart_mul (n c) (t : ℝ) (K : Ker) : quart n c (fun a b x y => t * K a b x y) = t * quart n c K := by
  simp only [quart, mul_sum, mul_assoc]

lemma quart_sum (n c) (m : ℕ) (K : ℕ → Ker) :
    quart n c (fun a b x y => ∑ i ∈ range m, K i a b x y) = ∑ i ∈ range m, quart n c (K i) := by
  induction m with
  --> ⊢ (quart n c fun a b x y => ∑ i ∈ range 0, K i a b x y) = ∑ i ∈ range 0, quart n c (K i)
  | zero => simp [quart]
  --> ih : (quart n c fun a b x y => ∑ i ∈ range m, K i a b x y) = ∑ i ∈ range m, quart n c (K i)
  --> ⊢ (quart n c fun a b x y => ∑ i ∈ range (m + 1), K i a b x y) = ∑ i ∈ range (m + 1), quart n c (K i)
  | succ m ih => simp only [sum_range_succ, quart_add, ih]

lemma quart_left (n c) (K : Ker) : quart n c (fun a b x y => K b a x y) = quart n c K := by
  unfold quart; rw [sum_comm]
  --> ⊢ ∑ y ∈ range n, ∑ x ∈ range n, ∑ x_1 ∈ range n, ∑ y_1 ∈ range n, (fun a b x y => K b a x y) x y x_1 y_1 * ((starRingEnd ℂ) (c x * c y) * (c x_1 * c y_1)).re = ∑ a ∈ range n, ∑ b ∈ range n, ∑ x ∈ range n, ∑ y ∈ range n, K a b x y * ((starRingEnd ℂ) (c a * c b) * (c x * c y)).re
  exact sum_congr rfl fun a _ => sum_congr rfl fun b _ => by rw [mul_comm (c a)]

lemma quart_right (n c) (K : Ker) : quart n c (fun a b x y => K a b y x) = quart n c K := by
  refine sum_congr rfl fun a _ => sum_congr rfl fun b _ => ?_
  --> a : ℕ;  x✝¹ : a ∈ range n;  b : ℕ;  x✝ : b ∈ range n
  --> ⊢ ∑ x ∈ range n, ∑ y ∈ range n, (fun a b x y => K a b y x) a b x y * ((starRingEnd ℂ) (c a * c b) * (c x * c y)).re = ∑ x ∈ range n, ∑ y ∈ range n, K a b x y * ((starRingEnd ℂ) (c a * c b) * (c x * c y)).re
  rw [sum_comm]
  --> ⊢ ∑ y ∈ range n, ∑ x ∈ range n, … = …
  exact sum_congr rfl fun x _ => sum_congr rfl fun y _ => by rw [mul_comm (c x)]

lemma sum_diag (n : ℕ) (f : ℕ → ℕ → ℝ) : ∑ a ∈ range n, ∑ b ∈ range n, f a b
    = ∑ L ∈ range (2 * n - 1), ∑ i ∈ range (min (L + 1) (2 * n - 1 - L)),
      f (L + 1 - n + i) (L - (L + 1 - n + i)) := by
  rw [sum_sigma', sum_sigma']
  --> ⊢ ∑ x ∈ (range n).sigma fun a => range n, f x.fst x.snd = ∑ x ∈ (range (2 * n - 1)).sigma fun L => range (min (L + 1) (2 * n - 1 - L)), f (x.fst + 1 - n + x.snd) (x.fst - (x.fst + 1 - n + x.snd))
  symm
  --> ⊢ … = ∑ x ∈ (range n).sigma fun a => range n, f x.fst x.snd
  refine sum_nbij' (fun p => ⟨p.1 + 1 - n + p.2, p.1 - (p.1 + 1 - n + p.2)⟩)
    (fun p => ⟨p.1 + p.2, p.1 - (p.1 + p.2 + 1 - n)⟩) ?_ ?_ ?_ ?_ (fun _ _ => rfl) <;>
  · rintro ⟨a, b⟩; simp only [mem_sigma, mem_range, Sigma.mk.injEq, heq_eq_eq]; omega

/-- Each block of fixed angular momentum is positive. -/
def Blocks (n : ℕ) (K : Ker) : Prop := ∀ L < 2 * n - 1, Psd (min (L + 1) (2 * n - 1 - L)) fun i j =>
  K (L + 1 - n + i) (L - (L + 1 - n + i)) (L + 1 - n + j) (L - (L + 1 - n + j))

lemma quart_nonneg {n} (c) {K : Ker} (h0 : ∀ a b x y, a + b ≠ x + y → K a b x y = 0) (h : Blocks n K) :
    0 ≤ quart n c K := by
  rw [quart, sum_diag]
  --> ⊢ 0 ≤ ∑ L ∈ range (2 * n - 1), ∑ i ∈ range (min (L + 1) (2 * n - 1 - L)), ∑ x ∈ range n, ∑ y ∈ range n, K (L + 1 - n + i) (L - (L + 1 - n + i)) x y * ((starRingEnd ℂ) (c (L + 1 - n + i) * c (L - (L + 1 - n + i))) * (c x * c y)).re
  refine sum_nonneg fun L hL => ?_
  --> L : ℕ;  hL : L ∈ range (2 * n - 1)
  --> ⊢ 0 ≤ ∑ i ∈ range (min (L + 1) (2 * n - 1 - L)), ∑ x ∈ range n, ∑ y ∈ range n, K (L + 1 - n + i) (L - (L + 1 - n + i)) x y * ((starRingEnd ℂ) (c (L + 1 - n + i) * c (L - (L + 1 - n + i))) * (c x * c y)).re
  let v := fun i => c (L + 1 - n + i) * c (L - (L + 1 - n + i))
  refine (add_nonneg (h L (mem_range.1 hL) fun i => (v i).re) (h L (mem_range.1 hL) fun i => (v i).im)).trans_eq ?_
  --> ⊢ ∑ i ∈ range (min (L + 1) (2 * n - 1 - L)), ∑ j ∈ range (min (L + 1) (2 * n - 1 - L)), (v i).re * (fun i j => K (L + 1 - n + i) (L - (L + 1 - n + i)) (L + 1 - n + j) (L - (L + 1 - n + j))) i j * (v j).re + ∑ i ∈ range (min (L + 1) (2 * n - 1 - L)), ∑ j ∈ range (min (L + 1) (2 * n - 1 - L)), (v i).im * (fun i j => K (L + 1 - n + i) (L - (L + 1 - n + i)) (L + 1 - n + j) (L - (L + 1 - n + j))) i j * (v j).im = …
  simp only [← sum_add_distrib]
  --> ⊢ ∑ x ∈ range (min (L + 1) (2 * n - 1 - L)), ∑ x_1 ∈ range (min (L + 1) (2 * n - 1 - L)), ((v x).re * K (L + 1 - n + x) (L - (L + 1 - n + x)) (L + 1 - n + x_1) (L - (L + 1 - n + x_1)) * (v x_1).re + (v x).im * K (L + 1 - n + x) (L - (L + 1 - n + x)) (L + 1 - n + x_1) (L - (L + 1 - n + x_1)) * (v x_1).im) = …
  refine sum_congr rfl fun i hi => ?_
  --> i : ℕ;  hi : i ∈ range (min (L + 1) (2 * n - 1 - L))
  --> ⊢ ∑ x ∈ range (min (L + 1) (2 * n - 1 - L)), ((v i).re * K (L + 1 - n + i) (L - (L + 1 - n + i)) (L + 1 - n + x) (L - (L + 1 - n + x)) * (v x).re + (v i).im * K (L + 1 - n + i) (L - (L + 1 - n + i)) (L + 1 - n + x) (L - (L + 1 - n + x)) * (v x).im) = …
  rw [sum_diag, sum_eq_single_of_mem L hL]
  --> ⊢ … = ∑ i_1 ∈ range (min (L + 1) (2 * n - 1 - L)), K (L + 1 - n + i) (L - (L + 1 - n + i)) (L + 1 - n + i_1) (L - (L + 1 - n + i_1)) * (… * (c (L + 1 - n + i_1) * c (L - (L + 1 - n + i_1)))).re
  · refine sum_congr rfl fun j _ => ?_
    --> j : ℕ;  x✝ : j ∈ range (min (L + 1) (2 * n - 1 - L))
    --> ⊢ (v i).re * K (L + 1 - n + i) (L - (L + 1 - n + i)) (L + 1 - n + j) (L - (L + 1 - n + j)) * (v j).re + (v i).im * K (L + 1 - n + i) (L - (L + 1 - n + i)) (L + 1 - n + j) (L - (L + 1 - n + j)) * (v j).im = K (L + 1 - n + i) (L - (L + 1 - n + i)) (L + 1 - n + j) (L - (L + 1 - n + j)) * (… * (c (L + 1 - n + j) * c (L - (L + 1 - n + j)))).re
    rw [Complex.mul_re (conj _), Complex.conj_re, Complex.conj_im]; /-> ⊢ … = … * (….re * ….re - -(c (L + 1 - n + i) * c (L - (L + 1 - n + i))).im * (c (L + 1 - n + j) * c (L - (L + 1 - n + j))).im) -/ ring
  --> ⊢ ∀ b ∈ range (2 * n - 1), b ≠ L → ∑ i_1 ∈ range (min (b + 1) (2 * n - 1 - b)), K (L + 1 - n + i) (L - (L + 1 - n + i)) (b + 1 - n + i_1) (b - (b + 1 - n + i_1)) * (… * (c (b + 1 - n + i_1) * c (b - (b + 1 - n + i_1)))).re = 0
  · refine fun L' _ hne => sum_eq_zero fun j hj => ?_
    --> L' : ℕ;  x✝ : L' ∈ range (2 * n - 1);  hne : L' ≠ L;  j : ℕ
    --> hj : j ∈ range (min (L' + 1) (2 * n - 1 - L'))
    --> ⊢ K (L + 1 - n + i) (L - (L + 1 - n + i)) (L' + 1 - n + j) (L' - (L' + 1 - n + j)) * (… * (c (L' + 1 - n + j) * c (L' - (L' + 1 - n + j)))).re = 0
    rw [mem_range] at hi hj
    --> hi : i < min (L + 1) (2 * n - 1 - L);  hj : j < min (L' + 1) (2 * n - 1 - L')
    rw [h0 _ _ _ _ (by omega), zero_mul]

def symK (K : Ker) : Ker := fun a b x y => K a b x y + K b a x y + K a b y x + K b a y x
  + (if a = x ∧ b = y then 1 else 0) - (if a = y ∧ b = x then 1 else 0)

lemma quart_symK (n c K) : quart n c (symK K) = 4 * quart n c K := by
  have h1 := quart_left n c K
  --> h1 : (quart n c fun a b x y => K b a x y) = quart n c K
  have h2 := quart_right n c K
  --> h2 : (quart n c fun a b x y => K a b y x) = quart n c K
  have h3 := quart_left n c fun a b x y => K a b y x
  --> h3 : (quart n c fun a b x y => K b a y x) = quart n c fun a b x y => K a b y x
  have h4 := quart_right n c fun a b x y => if a = x ∧ b = y then 1 else 0
  --> h4 : (quart n c fun a b x y => if a = y ∧ b = x then 1 else 0) = quart n c fun a b x y => if a = x ∧ b = y then 1 else 0
  unfold symK; simp only [quart_add, quart_sub]; /-> ⊢ (((((quart n c K + quart n c fun a b => K b a) + quart n c fun a b x y => K a b y x) + quart n c fun a b x y => K b a y x) + quart n c fun a b x y => if a = x ∧ b = y then 1 else 0) - quart n c fun a b x y => if a = y ∧ b = x then 1 else 0) = 4 * quart n c K -/ linarith

lemma norm_sq_re (z : ℂ) : ‖z‖ ^ 2 = (conj z * z).re := by
  rw [Complex.conj_mul', ← Complex.ofReal_pow, Complex.ofReal_re]

def row (n : ℕ) (c : ℕ → ℂ) (Γ : ℕ → ℕ → ℝ) : ℂ :=
  ∑ a ∈ range n, ∑ x ∈ range n, Γ a x * (conj (c a) * c x)

lemma quart_row (n c) (Γ : ℕ → ℕ → ℝ) : quart n c (fun a b x y => Γ a x * Γ y b) = ‖row n c Γ‖ ^ 2 := by
  rw [norm_sq_re]
  --> ⊢ (quart n c fun a b x y => Γ a x * Γ y b) = ((starRingEnd ℂ) (row n c Γ) * row n c Γ).re
  nth_rw 2 [row]
  --> ⊢ … = ((starRingEnd ℂ) (row n c Γ) * ∑ a ∈ range n, ∑ x ∈ range n, ↑(Γ a x) * ((starRingEnd ℂ) (c a) * c x)).re
  simp only [mul_sum, Complex.re_sum]
  --> ⊢ … = ∑ x ∈ range n, ∑ i ∈ range n, ((starRingEnd ℂ) (row n c Γ) * (↑(Γ x i) * ((starRingEnd ℂ) (c x) * c i))).re
  refine sum_congr rfl fun a _ => ?_
  --> a : ℕ;  x✝ : a ∈ range n
  --> ⊢ ∑ b ∈ range n, ∑ x ∈ range n, ∑ y ∈ range n, (fun a b x y => Γ a x * Γ y b) a b x y * ((starRingEnd ℂ) (c a * c b) * (c x * c y)).re = ∑ i ∈ range n, ((starRingEnd ℂ) (row n c Γ) * (↑(Γ a i) * ((starRingEnd ℂ) (c a) * c i))).re
  rw [sum_comm]
  --> ⊢ ∑ y ∈ range n, ∑ x ∈ range n, ∑ y_1 ∈ range n, (fun a b x y => Γ a x * Γ y b) a x y y_1 * ((starRingEnd ℂ) (c a * c x) * (c y * c y_1)).re = …
  refine sum_congr rfl fun x _ => ?_
  --> x : ℕ;  x✝ : x ∈ range n
  --> ⊢ ∑ x_1 ∈ range n, ∑ y ∈ range n, (fun a b x y => Γ a x * Γ y b) a x_1 x y * ((starRingEnd ℂ) (c a * c x_1) * (c x * c y)).re = ((starRingEnd ℂ) (row n c Γ) * (↑(Γ a x) * ((starRingEnd ℂ) (c a) * c x))).re
  rw [sum_comm]
  --> ⊢ ∑ y ∈ range n, ∑ x_1 ∈ range n, … = …
  simp only [row, map_sum, sum_mul, Complex.re_sum]
  --> ⊢ ∑ x_1 ∈ range n, ∑ x_2 ∈ range n, Γ a x * Γ x_1 x_2 * ((starRingEnd ℂ) (c a * c x_2) * (c x * c x_1)).re = ∑ x_1 ∈ range n, ∑ i ∈ range n, ((starRingEnd ℂ) (↑(Γ x_1 i) * ((starRingEnd ℂ) (c x_1) * c i)) * …).re
  refine sum_congr rfl fun y _ => sum_congr rfl fun b _ => ?_
  --> y : ℕ;  x✝¹ : y ∈ range n;  b : ℕ;  x✝ : b ∈ range n
  --> ⊢ Γ a x * Γ y b * ((starRingEnd ℂ) (c a * c b) * (c x * c y)).re = ((starRingEnd ℂ) (↑(Γ y b) * ((starRingEnd ℂ) (c y) * c b)) * …).re
  simp; ring

lemma quart_pair (n c) (Γ : ℕ → ℕ → ℝ) : quart n c (fun a b x y => Γ a b * Γ x y)
    = ‖∑ a ∈ range n, ∑ b ∈ range n, Γ a b * (c a * c b)‖ ^ 2 := by
  rw [norm_sq_re]
  --> ⊢ … = ((starRingEnd ℂ) (∑ a ∈ range n, …) * ∑ a ∈ range n, ∑ b ∈ range n, ↑(Γ a b) * (c a * c b)).re
  simp only [map_sum, sum_mul]
  --> ⊢ … = (∑ x ∈ range n, ∑ i ∈ range n, (starRingEnd ℂ) (↑(Γ x i) * (c x * c i)) * …).re
  simp only [mul_sum, Complex.re_sum]
  --> ⊢ … = ∑ x ∈ range n, ∑ x_1 ∈ range n, ∑ x_2 ∈ range n, ∑ i ∈ range n, ((starRingEnd ℂ) (↑(Γ x x_1) * (c x * c x_1)) * (↑(Γ x_2 i) * (c x_2 * c i))).re
  iterate 4 refine sum_congr rfl fun _ _ => ?_
  --> x✝⁶ : x✝⁷ ∈ range n;  x✝⁴ : x✝⁵ ∈ range n;  x✝² : x✝³ ∈ range n;  x✝ : x✝¹ ∈ range n
  --> ⊢ (fun a b x y => Γ a b * Γ x y) x✝⁷ x✝⁵ x✝³ x✝¹ * ((starRingEnd ℂ) (c x✝⁷ * c x✝⁵) * (c x✝³ * c x✝¹)).re = ((starRingEnd ℂ) (↑(Γ x✝⁷ x✝⁵) * (c x✝⁷ * c x✝⁵)) * (↑(Γ x✝³ x✝¹) * (c x✝³ * c x✝¹))).re
  simp; ring

lemma quart_diag (n c) (f : ℕ → ℝ) : quart n c (fun a b x y => if a = x ∧ b = y then f a else 0)
    = (∑ a ∈ range n, f a * ‖c a‖ ^ 2) * nm n c := by
  rw [nm, sum_mul_sum]
  --> ⊢ … = ∑ i ∈ range n, ∑ j ∈ range n, f i * ‖c i‖ ^ 2 * ‖c j‖ ^ 2
  refine sum_congr rfl fun a ha => sum_congr rfl fun b hb => ?_
  --> a : ℕ;  ha : a ∈ range n;  b : ℕ;  hb : b ∈ range n
  --> ⊢ ∑ x ∈ range n, ∑ y ∈ range n, (fun a b x y => if a = x ∧ b = y then f a else 0) a b x y * ((starRingEnd ℂ) (c a * c b) * (c x * c y)).re = f a * ‖c a‖ ^ 2 * ‖c b‖ ^ 2
  rw [sum_eq_single_of_mem a ha fun x _ h => by simp [h.symm],
    sum_eq_single_of_mem b hb fun x _ h => by simp [h.symm], ← norm_sq_re]
  --> ⊢ (fun a b x y => if a = x ∧ b = y then f a else 0) a b a b * ‖c a * c b‖ ^ 2 = f a * ‖c a‖ ^ 2 * ‖c b‖ ^ 2
  simp; /-> ⊢ f a * (‖c a‖ * ‖c b‖) ^ 2 = f a * ‖c a‖ ^ 2 * ‖c b‖ ^ 2 -/ ring

lemma amp_square {n L : ℕ} (h : L < n) (c d : ℕ → ℂ) : amp c d L
    = ∑ a ∈ range n, ∑ b ∈ range n, ((if a + b = L then bet a b else 0 : ℝ) : ℂ) * (c a * d b) := by
  rw [sum_cut (n := L + 1) h fun a ha _ => sum_eq_zero fun b _ => by rw [if_neg (by omega)]; /-> a : ℕ;  ha : L + 1 ≤ a;  x✝¹ : a < n;  b : ℕ;  x✝ : b ∈ range n  ⊢ ↑0 * (c a * d b) = 0 -/ simp]
  --> ⊢ amp c d L = ∑ i ∈ range (L + 1), ∑ x ∈ range n, ↑(if i + x = L then bet i x else 0) * (c i * d x)
  refine sum_congr rfl fun a ha => ?_
  --> a : ℕ;  ha : a ∈ range (L + 1)
  --> ⊢ ↑(bet a (L - a)) * c a * d (L - a) = ∑ x ∈ range n, ↑(if a + x = L then bet a x else 0) * (c a * d x)
  rw [mem_range] at ha
  --> ha : a < L + 1
  rw [sum_eq_single_of_mem (L - a) (mem_range.2 (by omega)) fun b _ _ => by rw [if_neg (by omega)]; /-> b : ℕ;  x✝¹ : b ∈ range n;  x✝ : b ≠ L - a  ⊢ ↑0 * (c a * d b) = 0 -/ simp,
    if_pos (by omega), mul_assoc]

/-- The first `N` modes, and one more that has all the remaining mass. -/
def lump (N : ℕ) (c : ℕ → ℂ) (n : ℕ) : ℂ := if n < N then c n else Real.sqrt (1 - nm N c)

lemma nm_mono {N M : ℕ} (h : N ≤ M) (c) : nm N c ≤ nm M c :=
  sum_le_sum_of_subset_of_nonneg (range_mono h) fun _ _ _ => sq_nonneg _

lemma lump_last {N M c} (h : N ≤ M) (hc : nm M c = 1) : ‖lump N c N‖ ^ 2 = 1 - nm N c := by
  have := nm_mono h c
  --> this : nm N c ≤ nm M c
  simp only [lump, lt_irrefl, if_false, Complex.norm_real, Real.norm_eq_abs, sq_abs]
  --> ⊢ √(1 - nm N c) ^ 2 = 1 - nm N c
  exact Real.sq_sqrt (by linarith)

lemma lump_sum (N c) (f : ℕ → ℂ → ℝ) : ∑ n ∈ range N, f n (lump N c n) = ∑ n ∈ range N, f n (c n) :=
  sum_congr rfl fun n hn => by rw [lump, if_pos (mem_range.1 hn)]

lemma lump_nm {N M c} (h : N ≤ M) (hc : nm M c = 1) : nm (N + 1) (lump N c) = 1 := by
  rw [nm, sum_range_succ, lump_last h hc, lump_sum N c fun _ z => ‖z‖ ^ 2, nm]; /-> ⊢ ∑ n ∈ range N, ‖c n‖ ^ 2 + (1 - ∑ n ∈ range N, ‖c n‖ ^ 2) = 1 -/ ring

lemma lump_kin {N M c} (h : N ≤ M) (hc : nm M c = 1) : kin (N + 1) (lump N c) ≤ kin M c := by
  have : ((N : ℝ) + 1) * (nm M c - nm N c) ≤ kin M c - kin N c := by
    rw [nm, nm, kin, kin, ← sum_Ico_eq_sub _ h, ← sum_Ico_eq_sub _ h, mul_sum]
    --> ⊢ ∑ i ∈ Ico N M, (↑N + 1) * ‖c i‖ ^ 2 ≤ ∑ k ∈ Ico N M, (↑k + 1) * ‖c k‖ ^ 2
    exact sum_le_sum fun n hn => mul_le_mul_of_nonneg_right (by simpa using (mem_Ico.1 hn).1) (sq_nonneg _)
  rw [hc] at this
  --> this : (↑N + 1) * (1 - nm N c) ≤ kin M c - kin N c
  unfold kin at this ⊢
  --> this : (↑N + 1) * (1 - nm N c) ≤ ∑ n ∈ range M, (↑n + 1) * ‖c n‖ ^ 2 - ∑ n ∈ range N, (↑n + 1) * ‖c n‖ ^ 2
  --> ⊢ ∑ n ∈ range (N + 1), (↑n + 1) * ‖lump N c n‖ ^ 2 ≤ ∑ n ∈ range M, (↑n + 1) * ‖c n‖ ^ 2
  rw [sum_range_succ, lump_last h hc, lump_sum N c fun n z => (n + 1) * ‖z‖ ^ 2]
  --> ⊢ ∑ n ∈ range N, (↑n + 1) * ‖c n‖ ^ 2 + (↑N + 1) * (1 - nm N c) ≤ ∑ n ∈ range M, (↑n + 1) * ‖c n‖ ^ 2
  linarith

lemma lump_amp (N c) : nm N (amp (lump N c) (lump N c)) = nm N (amp c c) := by
  refine sum_congr rfl fun L hL => ?_
  --> L : ℕ;  hL : L ∈ range N  ⊢ ‖amp (lump N c) (lump N c) L‖ ^ 2 = ‖amp c c L‖ ^ 2
  congr 2
  --> ⊢ amp (lump N c) (lump N c) L = amp c c L
  refine sum_congr rfl fun a ha => ?_
  --> a : ℕ;  ha : a ∈ range (L + 1)
  --> ⊢ ↑(bet a (L - a)) * lump N c a * lump N c (L - a) = ↑(bet a (L - a)) * c a * c (L - a)
  rw [mem_range] at hL ha
  --> hL : L < N;  ha : a < L + 1
  rw [lump, lump, if_pos (by omega), if_pos (by omega)]

/-- The energy, less `E0`, less the squares of the particle-hole forms `γ` and `Γ`. -/
def sosK (κ E0 : ℝ) (N KG R C : ℕ) (γ Γ : ℕ → ℕ → ℕ → ℝ) : Ker := fun a b x y =>
  (if a = x ∧ b = y then (a : ℝ) + 1 - E0 else 0) + (if a + b < N then κ * bet a b * bet x y else 0)
  - (if a ≤ x ∧ x - a < KG then ∑ r ∈ range R, γ (x - a) r a * γ (x - a) r y else 0)
  - ∑ i ∈ range C, Γ i a x * Γ i y b

theorem sos {κ E0 : ℝ} {N KG R C : ℕ} {γ Γ : ℕ → ℕ → ℕ → ℝ} (hκ : 0 ≤ κ)
    (hΓ : ∀ i < C, ∃ k : ℤ, ∀ a x : ℕ, Γ i a x ≠ 0 → (x : ℤ) = a + k)
    (hB : Blocks (N + 1) (symK (sosK κ E0 N KG R C γ Γ))) {M : ℕ} (hM : N ≤ M) {c : ℕ → ℂ}
    (hc : nm M c = 1) : E0 + ∑ i ∈ range C, ‖row (N + 1) (lump N c) (Γ i)‖ ^ 2 ≤ en κ M c := by
  let A : ℕ → ℕ → ℕ → ℝ := fun L a b => if a + b = L then bet a b else 0
  let G : ℕ → ℕ → ℕ → ℕ → ℝ := fun k r a x => if x = a + k then γ k r a else 0
  let K : Ker := fun a b x y => (if a = x ∧ b = y then (a : ℝ) + 1 - E0 else 0)
    + κ * (∑ L ∈ range N, A L a b * A L x y)
    - (∑ k ∈ range KG, ∑ r ∈ range R, G k r a x * G k r y b) - ∑ i ∈ range C, Γ i a x * Γ i y b
  have h0 : ∀ a b x y, a + b ≠ x + y → K a b x y = 0 := fun a b x y h => by
    --> a b x y : ℕ;  h : a + b ≠ x + y  ⊢ K a b x y = 0
    simp only [K]
    --> ⊢ (if a = x ∧ b = y then ↑a + 1 - E0 else 0) + κ * ∑ L ∈ range N, A L a b * A L x y - ∑ k ∈ range KG, ∑ r ∈ range R, G k r a x * G k r y b - ∑ i ∈ range C, Γ i a x * Γ i y b = 0
    rw [if_neg (by omega), sum_eq_zero, sum_eq_zero, sum_eq_zero]
    --> ⊢ 0 + κ * 0 - 0 - 0 = 0
    · simp
    --> ⊢ ∀ x_1 ∈ range C, Γ x_1 a x * Γ x_1 y b = 0
    · intro i hi
      --> i : ℕ;  hi : i ∈ range C  ⊢ Γ i a x * Γ i y b = 0
      obtain ⟨k, hk⟩ := hΓ i (mem_range.1 hi)
      --> k : ℤ;  hk : ∀ (a x : ℕ), Γ i a x ≠ 0 → ↑x = ↑a + k
      by_contra hne
      --> hne : ¬Γ i a x * Γ i y b = 0  ⊢ False
      have := hk _ _ (left_ne_zero_of_mul hne)
      --> this : ↑x = ↑a + k
      have := hk _ _ (right_ne_zero_of_mul hne)
      --> this : ↑b = ↑y + k
      omega
    --> ⊢ ∀ x_1 ∈ range KG, ∑ r ∈ range R, G x_1 r a x * G x_1 r y b = 0
    · refine fun k _ => sum_eq_zero fun r _ => ?_
      --> k : ℕ;  x✝¹ : k ∈ range KG;  r : ℕ;  x✝ : r ∈ range R  ⊢ G k r a x * G k r y b = 0
      simp only [G]; /-> ⊢ ((if x = a + k then γ k r a else 0) * if b = y + k then γ k r y else 0) = 0 -/ split_ifs <;> first | omega | simp
    --> ⊢ ∀ x_1 ∈ range N, A x_1 a b * A x_1 x y = 0
    · intro L _
      --> L : ℕ;  a✝ : L ∈ range N  ⊢ A L a b * A L x y = 0
      simp only [A]; /-> ⊢ ((if a + b = L then bet a b else 0) * if x + y = L then bet x y else 0) = 0 -/ split_ifs <;> first | omega | simp
  have h1 : ∀ a b x y, a + b = x + y → K a b x y = sosK κ E0 N KG R C γ Γ a b x y := fun a b x y h => by
    --> a b x y : ℕ;  h : a + b = x + y  ⊢ K a b x y = sosK κ E0 N KG R C γ Γ a b x y
    simp only [K, sosK]
    --> ⊢ (if a = x ∧ b = y then ↑a + 1 - E0 else 0) + κ * ∑ L ∈ range N, A L a b * A L x y - ∑ k ∈ range KG, ∑ r ∈ range R, G k r a x * G k r y b - ∑ i ∈ range C, Γ i a x * Γ i y b = (((if a = x ∧ b = y then ↑a + 1 - E0 else 0) + if a + b < N then κ * bet a b * bet x y else 0) - if a ≤ x ∧ x - a < KG then ∑ r ∈ range R, γ (x - a) r a * γ (x - a) r y else 0) - ∑ i ∈ range C, Γ i a x * Γ i y b
    congr 2
    --> ⊢ (if a = x ∧ b = y then ↑a + 1 - E0 else 0) + κ * ∑ L ∈ range N, A L a b * A L x y = (if a = x ∧ b = y then ↑a + 1 - E0 else 0) + if a + b < N then κ * bet a b * bet x y else 0
    · simp [A, ← h, mul_assoc]
    --> ⊢ ∑ k ∈ range KG, ∑ r ∈ range R, G k r a x * G k r y b = if a ≤ x ∧ x - a < KG then ∑ r ∈ range R, γ (x - a) r a * γ (x - a) r y else 0
    · split_ifs with h2
      --> h2 : a ≤ x ∧ x - a < KG
      --> ⊢ ∑ k ∈ range KG, ∑ r ∈ range R, G k r a x * G k r y b = ∑ r ∈ range R, γ (x - a) r a * γ (x - a) r y
      · rw [sum_eq_single_of_mem (x - a) (mem_range.2 h2.2)]
        --> ⊢ ∑ r ∈ range R, G (x - a) r a x * G (x - a) r y b = ∑ r ∈ range R, γ (x - a) r a * γ (x - a) r y
        · simp only [G, if_pos (show x = a + (x - a) by omega), if_pos (show b = y + (x - a) by omega)]
        --> ⊢ ∀ b_1 ∈ range KG, b_1 ≠ x - a → ∑ r ∈ range R, G b_1 r a x * G b_1 r y b = 0
        · intro k _ _
          --> k : ℕ;  a✝¹ : k ∈ range KG;  a✝ : k ≠ x - a  ⊢ ∑ r ∈ range R, G k r a x * G k r y b = 0
          simp [G, show x ≠ a + k by omega]
      --> h2 : ¬(a ≤ x ∧ x - a < KG)  ⊢ ∑ k ∈ range KG, ∑ r ∈ range R, G k r a x * G k r y b = 0
      · refine sum_eq_zero fun k hk => ?_
        --> k : ℕ;  hk : k ∈ range KG
        rw [mem_range] at hk
        --> hk : k < KG
        simp [G, show x ≠ a + k by omega]
  have h2 := quart_nonneg (n := N + 1) (lump N c) (K := symK K) (fun a b x y h => by
      --> a b x y : ℕ;  h : a + b ≠ x + y  ⊢ symK K a b x y = 0
      simp only [symK]
      --> ⊢ ((K a b x y + K b a x y + K a b y x + K b a y x + if a = x ∧ b = y then 1 else 0) - if a = y ∧ b = x then 1 else 0) = 0
      rw [h0, h0, h0, h0, if_neg, if_neg] <;> first | omega | simp)
    (fun L hL => (hB L hL).congr fun i hi j hj => by
      --> L : ℕ;  hL : L < 2 * (N + 1) - 1;  i : ℕ;  hi : i < min (L + 1) (2 * (N + 1) - 1 - L);  j : ℕ
      --> hj : j < min (L + 1) (2 * (N + 1) - 1 - L)
      --> ⊢ symK (sosK κ E0 N KG R C γ Γ) (L + 1 - (N + 1) + i) (L - (L + 1 - (N + 1) + i)) (L + 1 - (N + 1) + j) (L - (L + 1 - (N + 1) + j)) = symK K (L + 1 - (N + 1) + i) (L - (L + 1 - (N + 1) + i)) (L + 1 - (N + 1) + j) (L - (L + 1 - (N + 1) + j))
      simp only [symK]
      rw [h1, h1, h1, h1] <;> omega)
  --> h2 : 0 ≤ quart (N + 1) (lump N c) (symK K)
  rw [quart_symK] at h2
  --> h2 : 0 ≤ 4 * quart (N + 1) (lump N c) K
  simp only [K, quart_sub, quart_add, quart_mul, quart_sum, quart_diag, quart_row, quart_pair,
    lump_nm hM hc] at h2
  --> h2 : 0 ≤ 4 * ((∑ a ∈ range (N + 1), (↑a + 1 - E0) * ‖lump N c a‖ ^ 2) * 1 + κ * ∑ x ∈ range N, ‖∑ a ∈ range (N + 1), ∑ b ∈ range (N + 1), ↑(A x a b) * (lump N c a * lump N c b)‖ ^ 2 - ∑ x ∈ range KG, ∑ x_1 ∈ range R, ‖row (N + 1) (lump N c) (G x x_1)‖ ^ 2 - ∑ x ∈ range C, ‖row (N + 1) (lump N c) (Γ x)‖ ^ 2)
  have h3 : 0 ≤ ∑ k ∈ range KG, ∑ r ∈ range R, ‖row (N + 1) (lump N c) (G k r)‖ ^ 2 := by positivity
  have h4 : ∑ L ∈ range N, ‖∑ a ∈ range (N + 1), ∑ b ∈ range (N + 1), A L a b * (lump N c a * lump N c b)‖ ^ 2
      = nm N (amp c c) := by
    rw [← lump_amp]
    --> ⊢ … = nm N (amp (lump N c) (lump N c))
    exact sum_congr rfl fun L hL => by rw [amp_square (Nat.lt_succ_of_lt (mem_range.1 hL))]
  have h5 : ∑ a ∈ range (N + 1), ((a : ℝ) + 1 - E0) * ‖lump N c a‖ ^ 2
      = kin (N + 1) (lump N c) - E0 * nm (N + 1) (lump N c) := by
    simp only [sub_mul, sum_sub_distrib, kin, nm, mul_sum]
  rw [h4, h5, lump_nm hM hc] at h2
  --> h2 : 0 ≤ 4 * ((kin (N + 1) (lump N c) - E0 * 1) * 1 + κ * nm N (amp c c) - … - …)
  have := mul_le_mul_of_nonneg_left (nm_mono hM (amp c c)) hκ
  --> this : κ * nm N (amp c c) ≤ κ * nm M (amp c c)
  have := lump_kin hM hc
  --> this : kin (N + 1) (lump N c) ≤ kin M c
  unfold en; /-> ⊢ E0 + ∑ i ∈ range C, ‖row (N + 1) (lump N c) (Γ i)‖ ^ 2 ≤ kin M c + κ * nm M (amp c c) -/ linarith

end LLL
end

/-! ## Low energy forces a state near the trial state, where the energy is convex -/
noncomputable section
namespace LLL
open Finset ComplexConjugate

lemma gauge (p q : ℕ) (c : ℕ → ℂ) : ∃ d : ℕ → ℂ, (∀ M, nm M d = nm M c) ∧ (∀ κ M, en κ M d = en κ M c) ∧
    ∀ i, i = p ∨ i = q → d i = ‖d i‖ := by
  let θ : ℝ := ((c p).arg - (c q).arg) / (q - p)
  let α : ℝ := -(c p).arg - θ * p
  let d : ℕ → ℂ := fun n => Complex.exp ((α + θ * n : ℝ) * Complex.I) * c n
  have h1 : ∀ n, ‖d n‖ = ‖c n‖ := fun n => by simp only [d, norm_mul, Complex.norm_exp_ofReal_mul_I, one_mul]
  have h2 : ∀ L, amp d d L = Complex.exp ((2 * α + θ * L : ℝ) * Complex.I) * amp c c L := fun L => by
    --> L : ℕ  ⊢ amp d d L = Complex.exp (↑(2 * α + θ * ↑L) * Complex.I) * amp c c L
    simp only [amp, mul_sum]
    --> ⊢ ∑ a ∈ range (L + 1), ↑(bet a (L - a)) * d a * d (L - a) = ∑ i ∈ range (L + 1), … * (↑(bet i (L - i)) * c i * c (L - i))
    refine sum_congr rfl fun a ha => ?_
    --> a : ℕ;  ha : a ∈ range (L + 1)
    --> ⊢ ↑(bet a (L - a)) * d a * d (L - a) = … * (↑(bet a (L - a)) * c a * c (L - a))
    rw [show 2 * α + θ * L = (α + θ * a) + (α + θ * (L - a : ℕ)) by
      rw [Nat.cast_sub (mem_range_succ_iff.1 ha)]; ring, Complex.ofReal_add, add_mul, Complex.exp_add]
    --> ⊢ ↑(bet a (L - a)) * d a * d (L - a) = Complex.exp (↑(α + θ * ↑a) * Complex.I) * Complex.exp (↑(α + θ * ↑(L - a)) * Complex.I) * …
    simp only [d]; /-> ⊢ ↑(bet a (L - a)) * (… * c a) * (… * c (L - a)) = Complex.exp (↑(α + θ * ↑a) * Complex.I) * Complex.exp (↑(α + θ * ↑(L - a)) * Complex.I) * … -/ ring
  have h3 : ∀ n : ℕ, α + θ * n = -(c n).arg → d n = ‖d n‖ := fun n h => by
    --> n : ℕ;  h : α + θ * ↑n = -(c n).arg  ⊢ d n = ↑‖d n‖
    rw [h1]; simp only [d, h]
    --> ⊢ Complex.exp (↑(-(c n).arg) * Complex.I) * c n = ↑‖c n‖
    nth_rw 2 [← Complex.norm_mul_exp_arg_mul_I (c n)]
    --> ⊢ Complex.exp (↑(-(c n).arg) * Complex.I) * (↑‖c n‖ * Complex.exp (↑(c n).arg * Complex.I)) = ↑‖c n‖
    rw [mul_left_comm, ← Complex.exp_add]; /-> ⊢ ↑‖c n‖ * Complex.exp (↑(-(c n).arg) * Complex.I + ↑(c n).arg * Complex.I) = ↑‖c n‖ -/ simp
  refine ⟨d, fun M => by simp only [nm, h1], fun κ M => by
    --> κ : ℝ;  M : ℕ  ⊢ en κ M d = en κ M c
    simp only [en, kin, nm, h1, h2, norm_mul, Complex.norm_exp_ofReal_mul_I, one_mul], fun i hi => h3 i ?_⟩
  --> i : ℕ;  hi : i = p ∨ i = q  ⊢ α + θ * ↑i = -(c i).arg
  by_cases h : i = p
  --> h : i = p
  · simp [h, α]
  --> h : ¬i = p
  · obtain rfl := hi.resolve_left h
    --> hi : i = p ∨ i = i
    have : (i : ℝ) - p ≠ 0 := sub_ne_zero.2 (by exact_mod_cast h)
    simp only [α, θ]; field_simp; /-> ⊢ -((c p).arg * (↑i - ↑p)) - ((c p).arg - (c i).arg) * ↑p + ((c p).arg - (c i).arg) * ↑i = -((c i).arg * (↑i - ↑p)) -/ ring

/-- Forms that vanish on the orbit of `u`. They fix the sizes of modes `p` and `q`, and each other mode from earlier ones. -/
def link (p q : ℕ) (u w ρ : ℕ → ℝ) (x y z : ℕ → ℕ) (i a b : ℕ) : ℝ :=
  if i = p ∨ i = q then (if a = i ∧ b = i then w i else 0) - (if a = b then w i * u i ^ 2 else 0)
  else (if a = x i ∧ b = i then w i else 0) - (if a = y i ∧ b = z i then w i * ρ i else 0)

def Chain (n p q : ℕ) (u w ρ e : ℕ → ℝ) (x y z rk : ℕ → ℕ) (ε : ℝ) : Prop := ∀ i < n, 0 < w i ∧
  if i = p ∨ i = q then 0 < u i ∧ ε / w i ≤ u i * e i
  else max (x i) (max (y i) (z i)) < n ∧ max (rk (x i)) (max (rk (y i)) (rk (z i))) < rk i ∧
    (i + y i = x i + z i ∨ ρ i = 0) ∧ e (x i) < |u (x i)| ∧
    ε / w i + e (x i) * |u i| + |ρ i| * (e (y i) * (|u (z i)| + e (z i)) + |u (y i)| * e (z i))
      + |ρ i * u (y i) * u (z i) - u (x i) * u i| ≤ (|u (x i)| - e (x i)) * e i

lemma row_sub (n c) (A B : ℕ → ℕ → ℝ) : row n c (fun a b => A a b - B a b) = row n c A - row n c B := by
  simp only [row, Complex.ofReal_sub, sub_mul, sum_sub_distrib]

lemma row_one {n i j : ℕ} (c) (hi : i < n) (hj : j < n) (t : ℝ) :
    row n c (fun a b => if a = i ∧ b = j then t else 0) = t * (conj (c i) * c j) := by
  rw [row, sum_eq_single_of_mem i (mem_range.2 hi) fun x _ h => by simp [h],
    sum_eq_single_of_mem j (mem_range.2 hj) fun x _ h => by simp [h]]
  --> ⊢ ↑(if i = i ∧ j = j then t else 0) * ((starRingEnd ℂ) (c i) * c j) = ↑t * ((starRingEnd ℂ) (c i) * c j)
  simp

lemma row_id (n c) (t : ℝ) : row n c (fun a b => if a = b then t else 0) = t * nm n c := by
  rw [row, nm, Complex.ofReal_sum, mul_sum]
  --> ⊢ ∑ a ∈ range n, ∑ x ∈ range n, ↑(if a = x then t else 0) * ((starRingEnd ℂ) (c a) * c x) = ∑ i ∈ range n, ↑t * ↑(‖c i‖ ^ 2)
  refine sum_congr rfl fun a ha => ?_
  --> a : ℕ;  ha : a ∈ range n
  --> ⊢ ∑ x ∈ range n, ↑(if a = x then t else 0) * ((starRingEnd ℂ) (c a) * c x) = ↑t * ↑(‖c a‖ ^ 2)
  rw [sum_eq_single_of_mem a ha fun x _ h => by simp [h.symm]]
  --> ⊢ ↑(if a = a then t else 0) * ((starRingEnd ℂ) (c a) * c a) = ↑t * ↑(‖c a‖ ^ 2)
  simp [Complex.conj_mul']

lemma chain_shift {n p q u w ρ e x y z rk ε} (h : Chain n p q u w ρ e x y z rk ε) (i) (hi : i < n) :
    ∃ k : ℤ, ∀ a b : ℕ, link p q u w ρ x y z i a b ≠ 0 → (b : ℤ) = a + k := by
  have h := (h i hi).2
  --> h : if i = p ∨ i = q then 0 < u i ∧ ε / w i ≤ u i * e i else max (x i) (max (y i) (z i)) < n ∧ max (rk (x i)) (max (rk (y i)) (rk (z i))) < rk i ∧ (i + y i = x i + z i ∨ ρ i = 0) ∧ e (x i) < |u (x i)| ∧ ε / w i + e (x i) * |u i| + |ρ i| * (e (y i) * (|u (z i)| + e (z i)) + |u (y i)| * e (z i)) + |ρ i * u (y i) * u (z i) - u (x i) * u i| ≤ (|u (x i)| - e (x i)) * e i
  unfold link
  --> ⊢ ∃ k, ∀ (a b : ℕ), (if i = p ∨ i = q then (if a = i ∧ b = i then w i else 0) - if a = b then w i * u i ^ 2 else 0 else (if a = x i ∧ b = i then w i else 0) - if a = y i ∧ b = z i then w i * ρ i else 0) ≠ 0 → ↑b = ↑a + k
  by_cases hp : i = p ∨ i = q <;> simp only [hp, if_true, if_false] at h ⊢
  --> hp : i = p ∨ i = q;  h : 0 < u i ∧ ε / w i ≤ u i * e i
  --> ⊢ ∃ k, ∀ (a b : ℕ), ((if a = i ∧ b = i then w i else 0) - if a = b then w i * u i ^ 2 else 0) ≠ 0 → ↑b = ↑a + k
  · refine ⟨0, fun a b hne => ?_⟩
    --> a b : ℕ;  hne : ((if a = i ∧ b = i then w i else 0) - if a = b then w i * u i ^ 2 else 0) ≠ 0
    --> ⊢ ↑b = ↑a + 0
    split_ifs at hne <;> first | omega | simp at hne
  --> hp : ¬(i = p ∨ i = q)
  --> h : max (x i) (max (y i) (z i)) < n ∧ max (rk (x i)) (max (rk (y i)) (rk (z i))) < rk i ∧ (i + y i = x i + z i ∨ ρ i = 0) ∧ e (x i) < |u (x i)| ∧ ε / w i + e (x i) * |u i| + |ρ i| * (e (y i) * (|u (z i)| + e (z i)) + |u (y i)| * e (z i)) + |ρ i * u (y i) * u (z i) - u (x i) * u i| ≤ (|u (x i)| - e (x i)) * e i
  --> ⊢ ∃ k, ∀ (a b : ℕ), (… - …) ≠ 0 → ↑b = ↑a + k
  · refine ⟨i - x i, fun a b hne => ?_⟩
    --> a b : ℕ
    --> hne : ((if a = x i ∧ b = i then w i else 0) - if a = y i ∧ b = z i then w i * ρ i else 0) ≠ 0
    --> ⊢ ↑b = ↑a + (↑i - ↑(x i))
    rcases h.2.2.1 with h | h <;> split_ifs at hne <;> first | omega | simp [h] at hne

lemma chain_near {n p q u w ρ e x y z rk ε} (h : Chain n p q u w ρ e x y z rk ε) {c : ℕ → ℂ}
    (hc : nm n c = 1) (hg : ∀ i, i = p ∨ i = q → c i = ‖c i‖)
    (hr : ∀ i < n, ‖row n c (link p q u w ρ x y z i)‖ ≤ ε) (i) : i < n → ‖c i - u i‖ ≤ e i := by
  induction' hk : rk i using Nat.strong_induction_on with k ih generalizing i
  --> k : ℕ;  ih : ∀ m < k, ∀ (i : ℕ), rk i = m → i < n → ‖c i - ↑(u i)‖ ≤ e i;  hk : rk i = k
  intro hi
  --> hi : i < n
  obtain ⟨hw, h⟩ := h i hi
  --> hw : 0 < w i
  --> h : if i = p ∨ i = q then 0 < u i ∧ ε / w i ≤ u i * e i else max (x i) (max (y i) (z i)) < n ∧ max (rk (x i)) (max (rk (y i)) (rk (z i))) < rk i ∧ (i + y i = x i + z i ∨ ρ i = 0) ∧ e (x i) < |u (x i)| ∧ ε / w i + e (x i) * |u i| + |ρ i| * (e (y i) * (|u (z i)| + e (z i)) + |u (y i)| * e (z i)) + |ρ i * u (y i) * u (z i) - u (x i) * u i| ≤ (|u (x i)| - e (x i)) * e i
  have hr := hr i hi
  --> hr : ‖row n c (link p q u w ρ x y z i)‖ ≤ ε
  have key : ∀ v : ℂ, row n c (link p q u w ρ x y z i) = w i * v → ‖v‖ ≤ ε / w i := fun v hv => by
    --> v : ℂ;  hv : row n c (link p q u w ρ x y z i) = ↑(w i) * v  ⊢ ‖v‖ ≤ ε / w i
    rw [hv, norm_mul, Complex.norm_real, Real.norm_of_nonneg hw.le] at hr
    --> hr : w i * ‖v‖ ≤ ε
    exact (le_div_iff₀' hw).2 hr
  unfold link at key
  --> key : ∀ (v : ℂ), (row n c fun a b => if i = p ∨ i = q then (if a = i ∧ b = i then w i else 0) - if a = b then w i * u i ^ 2 else 0 else (if a = x i ∧ b = i then w i else 0) - if a = y i ∧ b = z i then w i * ρ i else 0) = ↑(w i) * v → ‖v‖ ≤ ε / w i
  by_cases hp : i = p ∨ i = q <;> simp only [hp, if_true, if_false] at h key
  --> hp : i = p ∨ i = q;  h : 0 < u i ∧ ε / w i ≤ u i * e i
  --> key : ∀ (v : ℂ), (row n c fun a b => …) = ↑(w i) * v → ‖v‖ ≤ ε / w i
  · have k1 := key ((‖c i‖ - u i) * (‖c i‖ + u i) : ℝ) (by
      --> ⊢ (row n c fun a b => (if a = i ∧ b = i then w i else 0) - if a = b then w i * u i ^ 2 else 0) = ↑(w i) * ↑((‖c i‖ - u i) * (‖c i‖ + u i))
      rw [row_sub, row_one c hi hi, row_id, hc, Complex.conj_mul']; push_cast; /-> ⊢ ↑(w i) * ↑‖c i‖ ^ 2 - ↑(w i) * ↑(u i) ^ 2 * 1 = ↑(w i) * ((↑‖c i‖ - ↑(u i)) * (↑‖c i‖ + ↑(u i))) -/ ring)
    --> k1 : ‖↑((‖c i‖ - u i) * (‖c i‖ + u i))‖ ≤ ε / w i
    rw [hg i hp, ← Complex.ofReal_sub, Complex.norm_real]
    --> ⊢ ‖‖c i‖ - u i‖ ≤ e i
    rw [Complex.norm_real, norm_mul, Real.norm_of_nonneg (add_nonneg (norm_nonneg _) h.1.le)] at k1
    --> k1 : ‖‖c i‖ - u i‖ * (‖c i‖ + u i) ≤ ε / w i
    refine le_of_mul_le_mul_left ?_ h.1
    --> ⊢ u i * ‖‖c i‖ - u i‖ ≤ u i * e i
    nlinarith [h.2, mul_nonneg (norm_nonneg (‖c i‖ - u i)) (norm_nonneg (c i))]
  --> hp : ¬(i = p ∨ i = q)
  --> h : max (x i) (max (y i) (z i)) < n ∧ max (rk (x i)) (max (rk (y i)) (rk (z i))) < rk i ∧ (i + y i = x i + z i ∨ ρ i = 0) ∧ e (x i) < |u (x i)| ∧ ε / w i + e (x i) * |u i| + |ρ i| * (e (y i) * (|u (z i)| + e (z i)) + |u (y i)| * e (z i)) + |ρ i * u (y i) * u (z i) - u (x i) * u i| ≤ (|u (x i)| - e (x i)) * e i
  --> key : ∀ (v : ℂ), (row n c fun a b => …) = ↑(w i) * v → ‖v‖ ≤ ε / w i
  · obtain ⟨h1, h2, -, h3, h4⟩ := h
    --> h : Chain n p q u w ρ e x y z rk ε;  h1 : max (x i) (max (y i) (z i)) < n
    --> h2 : max (rk (x i)) (max (rk (y i)) (rk (z i))) < rk i;  h3 : e (x i) < |u (x i)|
    --> h4 : ε / w i + e (x i) * |u i| + |ρ i| * (e (y i) * (|u (z i)| + e (z i)) + |u (y i)| * e (z i)) + |ρ i * u (y i) * u (z i) - u (x i) * u i| ≤ (|u (x i)| - e (x i)) * e i
    have ex := ih _ (by omega) (x i) rfl (by omega)
    --> ex : ‖c (x i) - ↑(u (x i))‖ ≤ e (x i)
    have ey := ih _ (by omega) (y i) rfl (by omega)
    --> ey : ‖c (y i) - ↑(u (y i))‖ ≤ e (y i)
    have ez := ih _ (by omega) (z i) rfl (by omega)
    --> ez : ‖c (z i) - ↑(u (z i))‖ ≤ e (z i)
    have k1 := key (conj (c (x i)) * c i - ρ i * (conj (c (y i)) * c (z i))) (by
      --> ⊢ (row n c fun a b => (if a = x i ∧ b = i then w i else 0) - if a = y i ∧ b = z i then w i * ρ i else 0) = ↑(w i) * ((starRingEnd ℂ) (c (x i)) * c i - ↑(ρ i) * ((starRingEnd ℂ) (c (y i)) * c (z i)))
      rw [row_sub, row_one c (by omega) hi, row_one c (by omega) (by omega)]; push_cast; /-> ⊢ ↑(w i) * ((starRingEnd ℂ) (c (x i)) * c i) - ↑(w i) * ↑(ρ i) * … = ↑(w i) * ((starRingEnd ℂ) (c (x i)) * c i - ↑(ρ i) * ((starRingEnd ℂ) (c (y i)) * c (z i))) -/ ring)
    --> k1 : ‖(starRingEnd ℂ) (c (x i)) * c i - ↑(ρ i) * ((starRingEnd ℂ) (c (y i)) * c (z i))‖ ≤ ε / w i
    have re : ∀ t : ℝ, ‖(t : ℂ)‖ ≤ |t| := fun t => by simp
    have k2 := norm_add_le_of_le (norm_add_le_of_le (norm_sub_le_of_le k1
      (norm_mul_le_of_le ((Complex.norm_conj _).trans_le ex) (norm_add_le_of_le (re (u i)) (le_refl ‖c i - u i‖))))
      (norm_mul_le_of_le (re (ρ i)) (norm_add_le_of_le (norm_mul_le_of_le ((Complex.norm_conj _).trans_le ey)
        (norm_add_le_of_le (re (u (z i))) ez)) (norm_mul_le_of_le (re (u (y i))) ez))))
      (re (ρ i * u (y i) * u (z i) - u (x i) * u i))
    have k3 : ‖u (x i) * (c i - u i)‖ ≤ _ := le_of_eq_of_le (by
      --> ⊢ ‖↑(u (x i)) * (c i - ↑(u i))‖ = ‖(starRingEnd ℂ) (c (x i)) * c i - ↑(ρ i) * ((starRingEnd ℂ) (c (y i)) * c (z i)) - (starRingEnd ℂ) (c (x i) - ↑(u (x i))) * (↑(u i) + (c i - ↑(u i))) + ↑(ρ i) * ((starRingEnd ℂ) (c (y i) - ↑(u (y i))) * (↑(u (z i)) + (c (z i) - ↑(u (z i)))) + ↑(u (y i)) * (c (z i) - ↑(u (z i)))) + ↑(ρ i * u (y i) * u (z i) - u (x i) * u i)‖
      congr 1; simp only [map_sub, Complex.conj_ofReal]; push_cast; ring) k2
    --> k3 : ‖↑(u (x i)) * (c i - ↑(u i))‖ ≤ ε / w i + e (x i) * (|u i| + ‖c i - ↑(u i)‖) + |ρ i| * (e (y i) * (|u (z i)| + e (z i)) + |u (y i)| * e (z i)) + |ρ i * u (y i) * u (z i) - u (x i) * u i|
    rw [norm_mul, Complex.norm_real, Real.norm_eq_abs] at k3
    --> k3 : |u (x i)| * ‖c i - ↑(u i)‖ ≤ …
    exact le_of_mul_le_mul_left (by linarith) (sub_pos.2 h3)

lemma bet_comm (a b : ℕ) : bet a b = bet b a := by
  rw [bet, bet, Nat.choose_symm_add, add_comm]

lemma amp_comm (c d : ℕ → ℂ) (L) : amp c d L = amp d c L := by
  rw [amp, ← sum_range_reflect]
  --> ⊢ ∑ j ∈ range (L + 1), ↑(bet (L + 1 - 1 - j) (L - (L + 1 - 1 - j))) * c (L + 1 - 1 - j) * d (L - (L + 1 - 1 - j)) = amp d c L
  refine sum_congr rfl fun a ha => ?_
  --> a : ℕ;  ha : a ∈ range (L + 1)
  --> ⊢ ↑(bet (L + 1 - 1 - a) (L - (L + 1 - 1 - a))) * c (L + 1 - 1 - a) * d (L - (L + 1 - 1 - a)) = ↑(bet a (L - a)) * d a * c (L - a)
  rw [Nat.add_sub_cancel, Nat.sub_sub_self (mem_range_succ_iff.1 ha), bet_comm]; /-> ⊢ ↑(bet a (L - a)) * c (L - a) * d a = ↑(bet a (L - a)) * d a * c (L - a) -/ ring

lemma amp_le (M) (c d : ℕ → ℂ) : nm M (amp c d) ≤ nm M c * nm M d := by
  have h : ∀ L, ‖amp c d L‖ ^ 2 ≤ ∑ a ∈ range (L + 1), ‖c a‖ ^ 2 * ‖d (L - a)‖ ^ 2 := fun L => by
    --> L : ℕ  ⊢ ‖amp c d L‖ ^ 2 ≤ ∑ a ∈ range (L + 1), ‖c a‖ ^ 2 * ‖d (L - a)‖ ^ 2
    have h1 : ∑ a ∈ range (L + 1), bet a (L - a) ^ 2 = 1 := by
      rw [sum_congr rfl fun a ha => by rw [bet_sq, Nat.add_sub_cancel' (mem_range_succ_iff.1 ha)],
        ← sum_div, ← Nat.cast_sum, Nat.sum_range_choose]
      --> ⊢ ↑(2 ^ L) / 2 ^ L = 1
      simp
    have h2 := sum_mul_sq_le_sq_mul_sq (range (L + 1)) (fun a => bet a (L - a)) fun a => ‖c a‖ * ‖d (L - a)‖
    --> h2 : (∑ i ∈ range (L + 1), bet i (L - i) * (‖c i‖ * ‖d (L - i)‖)) ^ 2 ≤ (∑ i ∈ range (L + 1), bet i (L - i) ^ 2) * ∑ i ∈ range (L + 1), (‖c i‖ * ‖d (L - i)‖) ^ 2
    simp only [h1, one_mul, mul_pow] at h2
    --> h2 : … ≤ ∑ x ∈ range (L + 1), ‖c x‖ ^ 2 * ‖d (L - x)‖ ^ 2
    refine le_trans (pow_le_pow_left₀ (norm_nonneg _) (norm_sum_le_of_le _ fun a _ => ?_) 2) h2
    --> a : ℕ;  x✝ : a ∈ range (L + 1)
    --> ⊢ ‖↑(bet a (L - a)) * c a * d (L - a)‖ ≤ bet a (L - a) * (‖c a‖ * ‖d (L - a)‖)
    simp [abs_of_nonneg (bet_nonneg _ _), mul_assoc]
  refine (sum_le_sum fun L _ => h L).trans ?_
  --> ⊢ ∑ i ∈ range M, ∑ a ∈ range (i + 1), ‖c a‖ ^ 2 * ‖d (i - a)‖ ^ 2 ≤ nm M c * nm M d
  rw [sum_range_diag_flip M fun a b => ‖c a‖ ^ 2 * ‖d b‖ ^ 2, nm, sum_mul]
  --> ⊢ ∑ m ∈ range M, ∑ k ∈ range (M - m), ‖c m‖ ^ 2 * ‖d k‖ ^ 2 ≤ ∑ i ∈ range M, ‖c i‖ ^ 2 * nm M d
  refine sum_le_sum fun a _ => ?_
  --> a : ℕ;  x✝ : a ∈ range M  ⊢ ∑ k ∈ range (M - a), ‖c a‖ ^ 2 * ‖d k‖ ^ 2 ≤ ‖c a‖ ^ 2 * nm M d
  rw [← mul_sum]
  --> ⊢ ‖c a‖ ^ 2 * ∑ i ∈ range (M - a), ‖d i‖ ^ 2 ≤ ‖c a‖ ^ 2 * nm M d
  exact mul_le_mul_of_nonneg_left (nm_mono (Nat.sub_le _ _) d) (sq_nonneg _)

def cx (u : ℕ → ℝ) (n : ℕ) : ℂ := u n
def ampR (u : ℕ → ℝ) (L : ℕ) : ℝ := ∑ a ∈ range (L + 1), bet a (L - a) * u a * u (L - a)
def jac (u : ℕ → ℝ) (L a : ℕ) : ℝ := if a ≤ L then bet a (L - a) * u (L - a) else 0

lemma amp_cx (u L) : amp (cx u) (cx u) L = ampR u L := by simp [amp, ampR, cx]

lemma amp_jac {n L : ℕ} (h : L < n) (d u) : amp d (cx u) L = ∑ a ∈ range n, jac u L a * d a := by
  rw [sum_cut (n := L + 1) h fun a ha _ => by rw [jac, if_neg (by omega)]; /-> a : ℕ;  ha : L + 1 ≤ a;  x✝ : a < n  ⊢ ↑0 * d a = 0 -/ simp]
  --> ⊢ amp d (cx u) L = ∑ i ∈ range (L + 1), ↑(jac u L i) * d i
  refine sum_congr rfl fun a ha => ?_
  --> a : ℕ;  ha : a ∈ range (L + 1)  ⊢ ↑(bet a (L - a)) * d a * cx u (L - a) = ↑(jac u L a) * d a
  rw [jac, if_pos (mem_range_succ_iff.1 ha), cx]; push_cast; /-> ⊢ ↑(bet a (L - a)) * d a * ↑(u (L - a)) = ↑(bet a (L - a)) * ↑(u (L - a)) * d a -/ ring

/-- The second variation at `u`, along real (`σ > 0`) or imaginary (`σ < 0`) directions. -/
def hess (n : ℕ) (u : ℕ → ℝ) (p q : ℕ) (ν τ σ pin : ℝ) (a b : ℕ) : ℝ :=
  (if a = b then (a : ℝ) + 1 - ν + (if a = p ∨ a = q then pin else 0) else 0)
  + σ * (if a + b < n then ampR u (a + b) * bet a b else 0) + τ * ∑ L ∈ range n, jac u L a * jac u L b

lemma hess_form (n u p q ν τ σ pin) (x : ℕ → ℝ) :
    ∑ a ∈ range n, ∑ b ∈ range n, x a * hess n u p q ν τ σ pin a b * x b = ∑ L ∈ range n,
      (((L : ℝ) + 1 - ν + (if L = p ∨ L = q then pin else 0)) * x L ^ 2
      + σ * ampR u L * (∑ a ∈ range n, ∑ b ∈ range n, (if a + b = L then bet a b else 0) * (x a * x b))
      + τ * (∑ a ∈ range n, jac u L a * x a) ^ 2) := by
  unfold hess
  --> ⊢ ∑ a ∈ range n, ∑ b ∈ range n, x a * (((if a = b then ↑a + 1 - ν + if a = p ∨ a = q then pin else 0 else 0) + σ * if a + b < n then ampR u (a + b) * bet a b else 0) + τ * ∑ L ∈ range n, jac u L a * jac u L b) * x b = …
  have e : ∀ s t A B C : ℝ, s * (A + B + C) * t = s * A * t + s * B * t + s * C * t := by intros; /-> ⊢ s✝ * (A✝ + B✝ + C✝) * t✝ = s✝ * A✝ * t✝ + s✝ * B✝ * t✝ + s✝ * C✝ * t✝ -/ ring
  simp only [e, sum_add_distrib]
  congr 1
  congr 1
  --> ⊢ ∑ x_1 ∈ range n, ∑ x_2 ∈ range n, (x x_1 * if x_1 = x_2 then ↑x_1 + 1 - ν + if x_1 = p ∨ x_1 = q then pin else 0 else 0) * x x_2 = ∑ x_1 ∈ range n, (↑x_1 + 1 - ν + if x_1 = p ∨ x_1 = q then pin else 0) * x x_1 ^ 2
  · refine sum_congr rfl fun a ha => ?_
    --> a : ℕ;  ha : a ∈ range n
    --> ⊢ ∑ x_1 ∈ range n, (x a * if a = x_1 then ↑a + 1 - ν + if a = p ∨ a = q then pin else 0 else 0) * x x_1 = (↑a + 1 - ν + if a = p ∨ a = q then pin else 0) * x a ^ 2
    rw [sum_eq_single_of_mem a ha fun x _ h => by simp [h.symm], if_pos rfl]; /-> ⊢ x a * … * x a = (↑a + 1 - ν + if a = p ∨ a = q then pin else 0) * x a ^ 2 -/ ring
  --> ⊢ ∑ x_1 ∈ range n, ∑ x_2 ∈ range n, x x_1 * (σ * if x_1 + x_2 < n then ampR u (x_1 + x_2) * bet x_1 x_2 else 0) * x x_2 = ∑ x_1 ∈ range n, σ * ampR u x_1 * ∑ a ∈ range n, ∑ b ∈ range n, (if a + b = x_1 then bet a b else 0) * (x a * x b)
  · simp only [mul_sum]
    --> ⊢ … = ∑ x_1 ∈ range n, ∑ x_2 ∈ range n, ∑ i ∈ range n, σ * ampR u x_1 * ((if x_2 + i = x_1 then bet x_2 i else 0) * (x x_2 * x i))
    conv_rhs => rw [sum_comm]
    --> ⊢ … = ∑ y ∈ range n, ∑ x_1 ∈ range n, ∑ i ∈ range n, σ * ampR u x_1 * ((if y + i = x_1 then bet y i else 0) * (x y * x i))
    refine sum_congr rfl fun a _ => ?_
    --> a : ℕ;  x✝ : a ∈ range n
    --> ⊢ ∑ x_1 ∈ range n, x a * (σ * if a + x_1 < n then ampR u (a + x_1) * bet a x_1 else 0) * x x_1 = ∑ x_1 ∈ range n, ∑ i ∈ range n, σ * ampR u x_1 * ((if a + i = x_1 then bet a i else 0) * (x a * x i))
    rw [sum_comm]
    --> ⊢ … = ∑ y ∈ range n, ∑ x_1 ∈ range n, σ * ampR u x_1 * ((if a + y = x_1 then bet a y else 0) * (x a * x y))
    refine sum_congr rfl fun b _ => ?_
    --> b : ℕ;  x✝ : b ∈ range n
    --> ⊢ x a * (σ * if a + b < n then ampR u (a + b) * bet a b else 0) * x b = ∑ x_1 ∈ range n, σ * ampR u x_1 * ((if a + b = x_1 then bet a b else 0) * (x a * x b))
    simp only [ite_mul, mul_ite, zero_mul, mul_zero, sum_ite_eq, mem_range]
    --> ⊢ (if a + b < n then x a * (σ * (ampR u (a + b) * bet a b)) * x b else 0) = if a + b < n then σ * ampR u (a + b) * (bet a b * (x a * x b)) else 0
    split_ifs <;> ring
  --> ⊢ ∑ x_1 ∈ range n, ∑ x_2 ∈ range n, x x_1 * (τ * ∑ L ∈ range n, jac u L x_1 * jac u L x_2) * x x_2 = ∑ x_1 ∈ range n, τ * (∑ a ∈ range n, jac u x_1 a * x a) ^ 2
  · simp only [sq, sum_mul_sum]
    --> ⊢ … = ∑ x_1 ∈ range n, τ * ∑ i ∈ range n, ∑ j ∈ range n, jac u x_1 i * x i * (jac u x_1 j * x j)
    simp only [mul_sum, sum_mul]
    --> ⊢ ∑ x_1 ∈ range n, ∑ x_2 ∈ range n, ∑ i ∈ range n, x x_1 * (τ * (jac u i x_1 * jac u i x_2)) * x x_2 = ∑ x_1 ∈ range n, ∑ x_2 ∈ range n, ∑ i ∈ range n, τ * (jac u x_1 x_2 * x x_2 * (jac u x_1 i * x i))
    conv_rhs => rw [sum_comm]
    --> ⊢ … = ∑ y ∈ range n, ∑ x_1 ∈ range n, ∑ i ∈ range n, τ * (jac u x_1 y * x y * (jac u x_1 i * x i))
    refine sum_congr rfl fun a _ => ?_
    --> a : ℕ;  x✝ : a ∈ range n
    --> ⊢ ∑ x_1 ∈ range n, ∑ i ∈ range n, x a * (τ * (jac u i a * jac u i x_1)) * x x_1 = ∑ x_1 ∈ range n, ∑ i ∈ range n, τ * (jac u x_1 a * x a * (jac u x_1 i * x i))
    rw [sum_comm]
    --> ⊢ ∑ y ∈ range n, ∑ x_1 ∈ range n, x a * (τ * (jac u y a * jac u y x_1)) * x x_1 = …
    exact sum_congr rfl fun b _ => sum_congr rfl fun L _ => by ring

lemma ampR_zero {N : ℕ} {u : ℕ → ℝ} (hu : ∀ n, N ≤ n → u n = 0) {L} (h : 2 * N ≤ L) : ampR u L = 0 :=
  sum_eq_zero fun a _ => by
    --> ⊢ bet a (L - a) * u a * u (L - a) = 0
    by_cases ha : N ≤ a
    --> ha : N ≤ a
    · simp [hu a ha]
    --> ha : ¬N ≤ a
    · simp [hu (L - a) (by omega)]

lemma hess_nonneg {N M u p q ν τ σ pin} (hu : ∀ n, N ≤ n → u n = 0) (hM : 2 * N ≤ M) (hν : ν ≤ ((2 * N : ℕ) : ℝ))
    (hτ : 0 ≤ τ) (h1 : Psd (2 * N) (hess (2 * N) u p q ν τ σ 0)) (h2 : Psd (2 * N) (hess (2 * N) u p q ν τ (-σ) pin))
    (d : ℕ → ℂ) (hd : ∀ i, i = p ∨ i = q → (d i).im = 0) :
    0 ≤ kin M d - ν * nm M d + σ * ∑ L ∈ range M, ampR u L * (amp d d L).re + τ * nm M (amp d (cx u)) := by
  have h := add_nonneg (h1 fun i => (d i).re) (h2 fun i => (d i).im)
  --> h : 0 ≤ ∑ i ∈ range (2 * N), ∑ j ∈ range (2 * N), (d i).re * hess (2 * N) u p q ν τ σ 0 i j * (d j).re + ∑ i ∈ range (2 * N), ∑ j ∈ range (2 * N), (d i).im * hess (2 * N) u p q ν τ (-σ) pin i j * (d j).im
  rw [hess_form, hess_form, ← sum_add_distrib] at h
  simp only [kin, nm, mul_sum, ← sum_sub_distrib, ← sum_add_distrib]
  --> ⊢ 0 ≤ ∑ x ∈ range M, ((↑x + 1) * ‖d x‖ ^ 2 - ν * ‖d x‖ ^ 2 + σ * (ampR u x * (amp d d x).re) + τ * ‖amp d (cx u) x‖ ^ 2)
  refine h.trans (le_of_eq_of_le (sum_congr rfl fun L hL => ?_)
    (sum_le_sum_of_subset_of_nonneg (range_mono hM) fun L _ hL => ?_))
  --> L : ℕ;  hL : L ∈ range (2 * N)  ⊢ (long)
  · rw [amp_jac (mem_range.1 hL), amp_square (mem_range.1 hL)]
    simp only [Complex.sq_norm, Complex.normSq_apply, Complex.re_sum, Complex.im_sum, Complex.re_ofReal_mul,
      Complex.im_ofReal_mul]
    simp only [Complex.mul_re, mul_sub, sum_sub_distrib, ite_self]
    by_cases hp : L = p ∨ L = q
    --> hp : L = p ∨ L = q  ⊢ (long)
    · rw [hd L hp]; ring
    --> hp : ¬(L = p ∨ L = q)  ⊢ (long)
    · rw [if_neg hp]; ring
  --> L : ℕ;  x✝ : L ∈ range M;  hL : L ∉ range (2 * N)
  --> ⊢ 0 ≤ (↑L + 1) * ‖d L‖ ^ 2 - ν * ‖d L‖ ^ 2 + σ * (ampR u L * (amp d d L).re) + τ * ‖amp d (cx u) L‖ ^ 2
  · have hL : 2 * N ≤ L := by simpa using hL
    have : ν ≤ L + 1 := hν.trans (by exact_mod_cast hL.trans (Nat.le_succ _))
    rw [ampR_zero hu hL]
    --> ⊢ 0 ≤ (↑L + 1) * ‖d L‖ ^ 2 - ν * ‖d L‖ ^ 2 + σ * (0 * (amp d d L).re) + τ * ‖amp d (cx u) L‖ ^ 2
    nlinarith [mul_nonneg hτ (sq_nonneg ‖amp d (cx u) L‖), sq_nonneg ‖d L‖]

lemma nm_add_le (M) {a b c : ℕ → ℂ} {t : ℝ} (ht : 0 < t) (h : ∀ n, c n = a n + b n) :
    nm M c ≤ (1 + t) * nm M a + (1 + t⁻¹) * nm M b := by
  simp only [nm, mul_sum, ← sum_add_distrib]
  --> ⊢ ∑ n ∈ range M, ‖c n‖ ^ 2 ≤ ∑ x ∈ range M, ((1 + t) * ‖a x‖ ^ 2 + (1 + t⁻¹) * ‖b x‖ ^ 2)
  refine sum_le_sum fun n _ => ?_
  --> n : ℕ;  x✝ : n ∈ range M  ⊢ ‖c n‖ ^ 2 ≤ (1 + t) * ‖a n‖ ^ 2 + (1 + t⁻¹) * ‖b n‖ ^ 2
  refine (pow_le_pow_left₀ (norm_nonneg _) (h n ▸ norm_add_le _ _) 2).trans (sub_nonneg.1 ?_)
  --> ⊢ 0 ≤ (1 + t) * ‖a n‖ ^ 2 + (1 + t⁻¹) * ‖b n‖ ^ 2 - (‖a n‖ + ‖b n‖) ^ 2
  exact le_of_le_of_eq (show 0 ≤ (t * ‖a n‖ - ‖b n‖) ^ 2 / t by positivity) (by field_simp; /-> ⊢ (t * ‖a n‖ - ‖b n‖) ^ 2 = t * ‖a n‖ ^ 2 * (1 + t) + ‖b n‖ ^ 2 * (t + 1) - t * (‖a n‖ + ‖b n‖) ^ 2 -/ ring)

/-- The residual of the Gross–Pitaevskii equation. -/
def res (κ μ : ℝ) (M : ℕ) (u : ℕ → ℝ) (n : ℕ) : ℝ :=
  ((n : ℝ) + 1 - μ) * u n + 2 * κ * ∑ L ∈ range M, ampR u L * jac u L n

/-- The energy is `lam`-convex within distance `√r2` of `v`, about any centre within `d` of `v`. -/
def Convex (κ μ lam r2 d t pin : ℝ) (N p q : ℕ) (v : ℕ → ℝ) (ν : ℝ) : Prop :=
  0 < lam ∧ 0 < d ∧ d < 1 ∧ 0 < t ∧ t < 1 ∧ ∑ n ∈ range N, v n ^ 2 ≤ 2 ∧ ν ≤ ((2 * N : ℕ) : ℝ) ∧
  μ + lam + κ * (10 * d + (17 * d ^ 2 + 17 / 16 * r2) / t) ≤ ν ∧
  Psd (2 * N) (hess (2 * N) v p q ν (4 * κ * (1 - t)) (2 * κ) 0) ∧
  Psd (2 * N) (hess (2 * N) v p q ν (4 * κ * (1 - t)) (-(2 * κ)) pin)

theorem near_bound {κ μ lam r2 d t pin ν : ℝ} {N M p q : ℕ} {u v : ℕ → ℝ} {c : ℕ → ℂ} (hκ : 0 ≤ κ)
    (H : Convex κ μ lam r2 d t pin N p q v ν) (hv : ∀ n, N ≤ n → v n = 0) (hM : 2 * N ≤ M)
    (hc : nm M c = 1) (hg : ∀ i, i = p ∨ i = q → c i = ‖c i‖)
    (hcv : nm M (fun n => c n - v n) ≤ r2) (huv : ∑ n ∈ range M, (u n - v n) ^ 2 ≤ d ^ 2) :
    μ + en κ M (cx u) - μ * nm M (cx u) - (∑ n ∈ range M, res κ μ M u n ^ 2) / lam ≤ en κ M c := by
  obtain ⟨hl, hd, hd1, ht, ht1, hv2, hν, hν2, P1, P2⟩ := H
  --> hl : 0 < lam;  hd : 0 < d;  hd1 : d < 1;  ht : 0 < t;  ht1 : t < 1;  hv2 : ∑ n ∈ range N, v n ^ 2 ≤ 2
  --> hν : ν ≤ ↑(2 * N);  hν2 : μ + lam + κ * (10 * d + (17 * d ^ 2 + 17 / 16 * r2) / t) ≤ ν
  --> P1 : Psd (2 * N) (hess (2 * N) v p q ν (4 * κ * (1 - t)) (2 * κ) 0)
  --> P2 : Psd (2 * N) (hess (2 * N) v p q ν (4 * κ * (1 - t)) (-(2 * κ)) pin)
  obtain ⟨δ, hδ⟩ : ∃ δ : ℕ → ℂ, ∀ n, c n = u n + δ n := ⟨fun n => c n - u n, fun n => by ring⟩
  have hD := nm_nonneg M δ
  --> hD : 0 ≤ nm M δ
  have q1 := hess_nonneg hv hM hν (mul_nonneg (by positivity) (sub_nonneg.2 ht1.le)) P1 P2 δ fun i hi => by
    --> i : ℕ;  hi : i = p ∨ i = q  ⊢ (δ i).im = 0
    simpa using congrArg Complex.im ((hδ i).symm.trans (hg i hi))
  --> q1 : 0 ≤ kin M δ - ν * nm M δ + 2 * κ * ∑ L ∈ range M, ampR v L * (amp δ δ L).re + 4 * κ * (1 - t) * nm M (amp δ (cx v))
  have huv' : nm M (fun n => (u n : ℂ) - v n) ≤ d ^ 2 := by
    simpa only [nm, ← Complex.ofReal_sub, Complex.norm_real, Real.norm_eq_abs, sq_abs] using huv
  let h : ℕ → ℂ := fun n => ((u n : ℂ) - v n) + (c n - v n)
  have q2 : nm M (amp δ h) ≤ nm M δ * (17 * d ^ 2 + 17 / 16 * r2) := by
    refine (amp_le M δ h).trans (mul_le_mul_of_nonneg_left ?_ hD)
    --> ⊢ nm M h ≤ 17 * d ^ 2 + 17 / 16 * r2
    have := nm_add_le M (c := h) (t := 16) (by norm_num) fun n => rfl
    --> this : nm M h ≤ ((1 + 16) * nm M fun n => ↑(u n) - ↑(v n)) + (1 + 16⁻¹) * nm M fun n => c n - ↑(v n)
    linarith
  have q3 : -(5 * d * nm M δ) ≤ ∑ L ∈ range M, (ampR u L - ampR v L) * (amp δ δ L).re := by
    have a1 : nm M (fun n => (u n : ℂ) + v n) ≤ 25 := by
      have := nm_add_le M (c := fun n => (u n : ℂ) + v n) (a := fun n => (u n : ℂ) - v n)
        (b := fun n => (2 : ℝ) * v n) one_pos fun n => by push_cast; /-> n : ℕ  ⊢ ↑(u n) + ↑(v n) = ↑(u n) - ↑(v n) + 2 * ↑(v n) -/ ring
      --> this : (nm M fun n => ↑(u n) + ↑(v n)) ≤ ((1 + 1) * nm M fun n => ↑(u n) - ↑(v n)) + (1 + 1⁻¹) * nm M fun n => ↑2 * ↑(v n)
      have h2 : nm M (fun n => (v n : ℂ)) ≤ 2 := by
        rw [nm, sum_cut (n := N) (by omega) fun i hi _ => by simp [hv i hi]]; /-> ⊢ ∑ i ∈ range N, ‖↑(v i)‖ ^ 2 ≤ 2 -/ simpa using hv2
      rw [nm_smul] at this
      --> this : (nm M fun n => ↑(u n) + ↑(v n)) ≤ … + (1 + 1⁻¹) * (2 ^ 2 * nm M fun n => ↑(v n))
      nlinarith
    have a2 : ∑ L ∈ range M, (ampR u L - ampR v L) ^ 2 ≤ d ^ 2 * 25 := by
      refine le_of_eq_of_le (sum_congr rfl fun L _ => ?_)
        ((amp_le M _ _).trans (mul_le_mul huv' a1 (nm_nonneg _ _) (sq_nonneg _)))
      --> L : ℕ;  x✝ : L ∈ range M
      --> ⊢ (ampR u L - ampR v L) ^ 2 = ‖amp (fun n => ↑(u n) - ↑(v n)) (fun n => ↑(u n) + ↑(v n)) L‖ ^ 2
      have : amp (fun n => (u n : ℂ) - v n) (fun n => (u n : ℂ) + v n) L
          = amp (cx u) (cx u) L - amp (cx v) (cx v) L + (amp (cx u) (cx v) L - amp (cx v) (cx u) L) := by
        simp only [amp, cx, ← sum_sub_distrib, ← sum_add_distrib]
        --> ⊢ ∑ x ∈ range (L + 1), ↑(bet x (L - x)) * (↑(u x) - ↑(v x)) * (↑(u (L - x)) + ↑(v (L - x))) = ∑ x ∈ range (L + 1), (↑(bet x (L - x)) * ↑(u x) * ↑(u (L - x)) - ↑(bet x (L - x)) * ↑(v x) * ↑(v (L - x)) + (↑(bet x (L - x)) * ↑(u x) * ↑(v (L - x)) - ↑(bet x (L - x)) * ↑(v x) * ↑(u (L - x))))
        exact sum_congr rfl fun _ _ => by ring
      rw [this, amp_comm (cx u) (cx v), sub_self, add_zero, amp_cx, amp_cx, ← Complex.ofReal_sub,
        Complex.norm_real, Real.norm_eq_abs, sq_abs]
    have a3 : ∑ L ∈ range M, (amp δ δ L).re ^ 2 ≤ nm M δ * nm M δ :=
      (sum_le_sum fun L _ => sq_le_sq.2 (by simpa using Complex.abs_re_le_norm _)).trans (amp_le M δ δ)
    refine (abs_le_of_sq_le_sq' ((sum_mul_sq_le_sq_mul_sq _ _ _).trans ?_) (by positivity)).1
    --> ⊢ (∑ i ∈ range M, (ampR u i - ampR v i) ^ 2) * ∑ i ∈ range M, (amp δ δ i).re ^ 2 ≤ (5 * d * nm M δ) ^ 2
    exact (mul_le_mul a2 a3 (by positivity) (by positivity)).trans_eq (by ring)
  have q4 : nm M (amp (cx u) (cx u)) + 4 * ∑ L ∈ range M, ampR u L * (amp δ (cx u) L).re
      + 2 * ∑ L ∈ range M, (ampR u L - ampR v L) * (amp δ δ L).re + 2 * ∑ L ∈ range M, ampR v L * (amp δ δ L).re
      + 4 * (1 - t) * nm M (amp δ (cx v)) - t⁻¹ * nm M (amp δ h) ≤ nm M (amp c c) := by
    simp only [nm, mul_sum, ← sum_sub_distrib, ← sum_add_distrib]
    --> ⊢ ∑ x ∈ range M, (‖amp (cx u) (cx u) x‖ ^ 2 + 4 * (ampR u x * (amp δ (cx u) x).re) + 2 * ((ampR u x - ampR v x) * (amp δ δ x).re) + 2 * (ampR v x * (amp δ δ x).re) + 4 * (1 - t) * ‖amp δ (cx v) x‖ ^ 2 - t⁻¹ * ‖amp δ h x‖ ^ 2) ≤ ∑ n ∈ range M, ‖amp c c n‖ ^ 2
    refine sum_le_sum fun L _ => ?_
    --> L : ℕ;  x✝ : L ∈ range M
    --> ⊢ ‖amp (cx u) (cx u) L‖ ^ 2 + 4 * (ampR u L * (amp δ (cx u) L).re) + 2 * ((ampR u L - ampR v L) * (amp δ δ L).re) + 2 * (ampR v L * (amp δ δ L).re) + 4 * (1 - t) * ‖amp δ (cx v) L‖ ^ 2 - t⁻¹ * ‖amp δ h L‖ ^ 2 ≤ ‖amp c c L‖ ^ 2
    have e1 : amp c c L = amp (cx u) (cx u) L + amp δ (cx u) L + amp (cx u) δ L + amp δ δ L := by
      simp only [amp, cx, hδ, ← sum_add_distrib]
      --> ⊢ ∑ x ∈ range (L + 1), ↑(bet x (L - x)) * (↑(u x) + δ x) * (↑(u (L - x)) + δ (L - x)) = ∑ x ∈ range (L + 1), (↑(bet x (L - x)) * ↑(u x) * ↑(u (L - x)) + ↑(bet x (L - x)) * δ x * ↑(u (L - x)) + ↑(bet x (L - x)) * ↑(u x) * δ (L - x) + ↑(bet x (L - x)) * δ x * δ (L - x))
      exact sum_congr rfl fun _ _ => by ring
    have e2 : amp δ h L = 2 * amp δ (cx u) L + amp δ δ L - 2 * amp δ (cx v) L := by
      simp only [amp, cx, h, hδ, mul_sum, ← sum_sub_distrib, ← sum_add_distrib]
      --> ⊢ ∑ x ∈ range (L + 1), ↑(bet x (L - x)) * δ x * (↑(u (L - x)) - ↑(v (L - x)) + (↑(u (L - x)) + δ (L - x) - ↑(v (L - x)))) = ∑ x ∈ range (L + 1), (2 * (↑(bet x (L - x)) * δ x * ↑(u (L - x))) + ↑(bet x (L - x)) * δ x * δ (L - x) - 2 * (↑(bet x (L - x)) * δ x * ↑(v (L - x))))
      exact sum_congr rfl fun _ _ => by ring
    rw [e1, e2, amp_comm (cx u) δ, amp_cx]
    --> ⊢ ‖↑(ampR u L)‖ ^ 2 + … + … + 2 * (ampR v L * (amp δ δ L).re) + 4 * (1 - t) * ‖amp δ (cx v) L‖ ^ 2 - t⁻¹ * ‖2 * amp δ (cx u) L + amp δ δ L - 2 * amp δ (cx v) L‖ ^ 2 ≤ ‖↑(ampR u L) + amp δ (cx u) L + amp δ (cx u) L + amp δ δ L‖ ^ 2
    generalize amp δ (cx u) L = Y
    --> Y : ℂ
    --> ⊢ ‖↑(ampR u L)‖ ^ 2 + 4 * (ampR u L * Y.re) + … + 2 * (ampR v L * (amp δ δ L).re) + 4 * (1 - t) * ‖amp δ (cx v) L‖ ^ 2 - t⁻¹ * ‖2 * Y + amp δ δ L - 2 * amp δ (cx v) L‖ ^ 2 ≤ ‖↑(ampR u L) + Y + Y + amp δ δ L‖ ^ 2
    generalize amp δ (cx v) L = V
    --> V : ℂ  ⊢ … + 4 * (1 - t) * ‖V‖ ^ 2 - t⁻¹ * ‖2 * Y + amp δ δ L - 2 * V‖ ^ 2 ≤ …
    generalize amp δ δ L = Z
    --> Z : ℂ
    --> ⊢ … + 2 * ((ampR u L - ampR v L) * Z.re) + 2 * (ampR v L * Z.re) + 4 * (1 - t) * ‖V‖ ^ 2 - t⁻¹ * ‖2 * Y + Z - 2 * V‖ ^ 2 ≤ ‖↑(ampR u L) + Y + Y + Z‖ ^ 2
    refine sub_nonneg.1 (le_of_le_of_eq
      (show 0 ≤ ‖2 * Y + Z - 2 * V‖ ^ 2 + ‖2 * Y + Z - 2 * V + 2 * t * V‖ ^ 2 / t by positivity) ?_)
    --> ⊢ ‖2 * Y + Z - 2 * V‖ ^ 2 + ‖2 * Y + Z - 2 * V + 2 * ↑t * V‖ ^ 2 / t = ‖↑(ampR u L) + Y + Y + Z‖ ^ 2 - (… - t⁻¹ * ‖2 * Y + Z - 2 * V‖ ^ 2)
    simp only [Complex.sq_norm, Complex.normSq_apply]
    simp; field_simp; ring
  have q5 : kin M (cx u) - μ * nm M (cx u) + kin M δ - (μ + lam) * nm M δ
      - (∑ n ∈ range M, res κ μ M u n ^ 2) / lam
      ≤ kin M c - μ * nm M c + 4 * κ * ∑ L ∈ range M, ampR u L * (amp δ (cx u) L).re := by
    have e : ∑ L ∈ range M, ampR u L * (amp δ (cx u) L).re
        = ∑ n ∈ range M, (∑ L ∈ range M, ampR u L * jac u L n) * (δ n).re := by
      simp only [sum_mul]; rw [sum_comm]
      --> ⊢ ∑ L ∈ range M, ampR u L * (amp δ (cx u) L).re = ∑ y ∈ range M, ∑ x ∈ range M, ampR u y * jac u y x * (δ x).re
      refine sum_congr rfl fun L hL => ?_
      --> L : ℕ;  hL : L ∈ range M
      --> ⊢ ampR u L * (amp δ (cx u) L).re = ∑ x ∈ range M, ampR u L * jac u L x * (δ x).re
      simp only [amp_jac (mem_range.1 hL), Complex.re_sum, Complex.re_ofReal_mul, mul_sum, mul_assoc]
    obtain ⟨G, hG⟩ : ∃ G : ℕ → ℝ, ∀ n, ∑ L ∈ range M, ampR u L * jac u L n = G n := ⟨_, fun _ => rfl⟩
    simp only [e, res, hG]
    --> ⊢ … - (∑ x ∈ range M, ((↑x + 1 - μ) * u x + 2 * κ * G x) ^ 2) / lam ≤ kin M c - μ * nm M c + 4 * κ * ∑ x ∈ range M, G x * (δ x).re
    simp only [nm, kin, mul_sum, sum_div, ← sum_sub_distrib, ← sum_add_distrib]
    --> ⊢ ∑ x ∈ range M, ((↑x + 1) * ‖cx u x‖ ^ 2 - μ * ‖cx u x‖ ^ 2 + (↑x + 1) * ‖δ x‖ ^ 2 - (μ + lam) * ‖δ x‖ ^ 2 - … / lam) ≤ ∑ x ∈ range M, ((↑x + 1) * ‖c x‖ ^ 2 - μ * ‖c x‖ ^ 2 + 4 * κ * (G x * (δ x).re))
    refine sum_le_sum fun n _ => sub_nonneg.1 (le_of_le_of_eq
      (show 0 ≤ lam * (δ n).im ^ 2 + (lam * (δ n).re + ((n + 1 - μ) * u n + 2 * κ * G n)) ^ 2 / lam by positivity) ?_)
    --> n : ℕ;  x✝ : n ∈ range M
    --> ⊢ lam * (δ n).im ^ 2 + (lam * (δ n).re + ((↑n + 1 - μ) * u n + 2 * κ * G n)) ^ 2 / lam = (↑n + 1) * ‖c n‖ ^ 2 - μ * ‖c n‖ ^ 2 + 4 * κ * (G n * (δ n).re) - ((↑n + 1) * ‖cx u n‖ ^ 2 - μ * ‖cx u n‖ ^ 2 + (↑n + 1) * ‖δ n‖ ^ 2 - (μ + lam) * ‖δ n‖ ^ 2 - ((↑n + 1 - μ) * u n + 2 * κ * G n) ^ 2 / lam)
    simp only [Complex.sq_norm, Complex.normSq_apply, hδ, cx]
    simp; field_simp; /-> ⊢ lam ^ 2 * (δ n).im ^ 2 + … = lam * ((↑n + 1 - μ) * ((u n + (δ n).re) ^ 2 + (δ n).im ^ 2) + (δ n).re * κ * G n * 4) - (lam * ((↑n + 1 - μ) * u n ^ 2 + (↑n + 1) * ((δ n).re ^ 2 + (δ n).im ^ 2) - ((δ n).re ^ 2 + (δ n).im ^ 2) * (μ + lam)) - …) -/ ring
  have q6 := mul_le_mul_of_nonneg_right hν2 hD
  --> q6 : (μ + lam + κ * (10 * d + (17 * d ^ 2 + 17 / 16 * r2) / t)) * nm M δ ≤ ν * nm M δ
  have q7 := mul_le_mul_of_nonneg_left q2 (show 0 ≤ κ * t⁻¹ by positivity)
  --> q7 : κ * t⁻¹ * nm M (amp δ h) ≤ κ * t⁻¹ * (nm M δ * (17 * d ^ 2 + 17 / 16 * r2))
  have q8 := mul_le_mul_of_nonneg_left q3 hκ
  --> q8 : κ * -(5 * d * nm M δ) ≤ κ * ∑ L ∈ range M, (ampR u L - ampR v L) * (amp δ δ L).re
  have q9 := mul_le_mul_of_nonneg_left q4 hκ
  --> q9 : κ * (nm M (amp (cx u) (cx u)) + 4 * ∑ L ∈ range M, ampR u L * (amp δ (cx u) L).re + 2 * ∑ L ∈ range M, (ampR u L - ampR v L) * (amp δ δ L).re + 2 * ∑ L ∈ range M, ampR v L * (amp δ δ L).re + 4 * (1 - t) * nm M (amp δ (cx v)) - t⁻¹ * nm M (amp δ h)) ≤ κ * nm M (amp c c)
  rw [hc] at q5
  --> q5 : … ≤ kin M c - μ * 1 + …
  unfold en
  --> ⊢ μ + (kin M (cx u) + κ * nm M (amp (cx u) (cx u))) - μ * nm M (cx u) - … ≤ kin M c + κ * nm M (amp c c)
  linear_combination q1 + q5 + q6 + q7 + 2 * q8 + q9

theorem sharp_bound {κ E0 ε μ lam d t pin ν : ℝ} {N KG R M p q : ℕ} {γ u v w ρ e x y z rk} {c : ℕ → ℂ}
    (hκ : 0 ≤ κ) (hε : 0 ≤ ε) (hB : Blocks (N + 1) (symK (sosK κ E0 N KG R (N + 1) γ (link p q v w ρ x y z))))
    (hC : Chain (N + 1) p q v w ρ e x y z rk ε)
    (H : Convex κ μ lam (∑ i ∈ range (N + 1), e i ^ 2) d t pin N p q v ν) (hv : ∀ n, N ≤ n → v n = 0)
    (hM : 2 * N ≤ M) (hc : nm M c = 1) (huv : ∑ n ∈ range M, (u n - v n) ^ 2 ≤ d ^ 2) :
    min (E0 + ε ^ 2) (μ + en κ M (cx u) - μ * nm M (cx u) - (∑ n ∈ range M, res κ μ M u n ^ 2) / lam)
      ≤ en κ M c := by
  obtain ⟨c', g1, g2, hg⟩ := gauge p q c
  --> c' : ℕ → ℂ;  g1 : ∀ (M : ℕ), nm M c' = nm M c;  g2 : ∀ (κ : ℝ) (M : ℕ), en κ M c' = en κ M c
  --> hg : ∀ (i : ℕ), i = p ∨ i = q → c' i = ↑‖c' i‖
  rw [← g1] at hc
  --> hc : nm M c' = 1
  rw [← g2]
  --> ⊢ min (E0 + ε ^ 2) (μ + en κ M (cx u) - μ * nm M (cx u) - (∑ n ∈ range M, res κ μ M u n ^ 2) / lam) ≤ en κ M c'
  rcases le_total (E0 + ε ^ 2) (en κ M c') with h | h
  --> h : E0 + ε ^ 2 ≤ en κ M c'
  · exact min_le_of_left_le h
  --> h : en κ M c' ≤ E0 + ε ^ 2
  have hN : N ≤ M := by omega
  have hs := sos hκ (chain_shift hC) hB hN hc
  --> hs : E0 + ∑ i ∈ range (N + 1), ‖row (N + 1) (lump N c') (link p q v w ρ x y z i)‖ ^ 2 ≤ en κ M c'
  have hn := chain_near hC (lump_nm hN hc) (fun i hi => by
      --> i : ℕ;  hi : i = p ∨ i = q  ⊢ lump N c' i = ↑‖lump N c' i‖
      unfold lump; split_ifs
      --> h✝ : i < N  ⊢ c' i = ↑‖c' i‖
      · exact hg i hi
      --> h✝ : ¬i < N  ⊢ ↑√(1 - nm N c') = ↑‖↑√(1 - nm N c')‖
      · simp [abs_of_nonneg (Real.sqrt_nonneg _)])
    fun i hi => (abs_le_of_sq_le_sq' ((single_le_sum
      (f := fun i => ‖row (N + 1) (lump N c') (link p q v w ρ x y z i)‖ ^ 2) (fun _ _ => sq_nonneg _)
      (mem_range.2 hi)).trans (by linarith)) hε).2
  --> hn : ∀ i < N + 1, ‖lump N c' i - ↑(v i)‖ ≤ e i
  refine min_le_of_right_le (near_bound hκ H hv hM hc hg (le_of_eq_of_le ?_
    (sum_le_sum fun i hi => pow_le_pow_left₀ (norm_nonneg _) (hn i (mem_range.1 hi)) 2)) huv)
  --> ⊢ (nm M fun n => c' n - ↑(v n)) = ∑ i ∈ range (N + 1), ‖lump N c' i - ↑(v i)‖ ^ 2
  rw [sum_range_succ, hv N le_rfl, Complex.ofReal_zero, sub_zero, lump_last hN hc,
    lump_sum N c' fun n z => ‖z - v n‖ ^ 2, ← hc]
  --> ⊢ (nm M fun n => c' n - ↑(v n)) = ∑ n ∈ range N, ‖c' n - ↑(v n)‖ ^ 2 + (nm M c' - nm N c')
  have := sum_cut (f := fun n => ‖c' n - v n‖ ^ 2 - ‖c' n‖ ^ 2) hN fun i hi _ => by simp [hv i hi]
  --> this : ∑ i ∈ range M, (‖c' i - ↑(v i)‖ ^ 2 - ‖c' i‖ ^ 2) = ∑ i ∈ range N, (‖c' i - ↑(v i)‖ ^ 2 - ‖c' i‖ ^ 2)
  simp only [sum_sub_distrib] at this
  --> this : ∑ x ∈ range M, ‖c' x - ↑(v x)‖ ^ 2 - ∑ x ∈ range M, ‖c' x‖ ^ 2 = ∑ x ∈ range N, ‖c' x - ↑(v x)‖ ^ 2 - ∑ x ∈ range N, ‖c' x‖ ^ 2
  unfold nm; /-> ⊢ ∑ n ∈ range M, ‖(fun n => c' n - ↑(v n)) n‖ ^ 2 = ∑ n ∈ range N, ‖c' n - ↑(v n)‖ ^ 2 + (∑ n ∈ range M, ‖c' n‖ ^ 2 - ∑ n ∈ range N, ‖c' n‖ ^ 2) -/ linarith

end LLL
end

/-! ## Trial states with only the modes `s k + o` -/
noncomputable section
namespace LLL
open Finset

def conv (a b : ℕ → ℝ) (l : ℕ) : ℝ := ∑ i ∈ range (l + 1), a i * b (l - i)
def wF (s o : ℕ) (ρ : ℝ) (k : ℕ) : ℝ := (s * k + o).factorial * ρ ^ k
def wW (s o : ℕ) (ρ : ℝ) (l : ℕ) : ℝ := (s * l + 2 * o).factorial * ρ ^ l / 2 ^ (s * l + 2 * o)
def trial (s o : ℕ) (ρ t : ℝ) (p : ℕ → ℝ) (n : ℕ) : ℝ :=
  if n % s = o then t * Real.sqrt (wF s o ρ (n / s)) * p (n / s) else 0
def tN (s o K : ℕ) (ρ : ℝ) (p : ℕ → ℝ) : ℝ := ∑ k ∈ range K, wF s o ρ k * p k ^ 2
def tT (s o K : ℕ) (ρ : ℝ) (p : ℕ → ℝ) : ℝ := ∑ k ∈ range K, ((s * k + o + 1 : ℕ) : ℝ) * wF s o ρ k * p k ^ 2
def tV (s o K : ℕ) (ρ : ℝ) (p : ℕ → ℝ) : ℝ := ∑ l ∈ range (2 * K), wW s o ρ l * conv p p l ^ 2
def tres (s o K : ℕ) (ρ μ : ℝ) (p : ℕ → ℝ) (k : ℕ) : ℝ := (((s * k + o + 1 : ℕ) : ℝ) - μ) * wF s o ρ k * p k
  + ∑ e ∈ range (2 * K - k), wW s o ρ (k + e) * conv p p (k + e) * p e
def tR (s o K : ℕ) (ρ μ : ℝ) (p : ℕ → ℝ) : ℝ := ∑ k ∈ range (2 * K), tres s o K ρ μ p k ^ 2 / wF s o ρ k

lemma sparse_sum {s : ℕ} (hs : 0 < s) (o K : ℕ) {M : ℕ} {f : ℕ → ℝ} (hM : ∀ k < K, s * k + o < M)
    (h : ∀ n < M, f n ≠ 0 → ∃ k < K, n = s * k + o) : ∑ n ∈ range M, f n = ∑ k ∈ range K, f (s * k + o) := by
  symm
  --> ⊢ ∑ k ∈ range K, f (s * k + o) = ∑ n ∈ range M, f n
  refine sum_bij_ne_zero (fun k _ _ => s * k + o) (fun k hk _ => mem_range.2 (hM k (mem_range.1 hk)))
    (fun a _ _ b _ _ h => Nat.eq_of_mul_eq_mul_left hs (by omega)) (fun n hn h0 => ?_) fun _ _ _ => rfl
  --> n : ℕ;  hn : n ∈ range M;  h0 : f n ≠ 0
  --> ⊢ ∃ a, ∃ (_ : a ∈ range K) (_ : f (s * a + o) ≠ 0), s * a + o = n
  obtain ⟨k, hk, rfl⟩ := h n (mem_range.1 hn) h0
  --> k : ℕ;  hk : k < K;  hn : s * k + o ∈ range M;  h0 : f (s * k + o) ≠ 0
  --> ⊢ ∃ a, ∃ (_ : a ∈ range K) (_ : f (s * a + o) ≠ 0), s * a + o = s * k + o
  exact ⟨k, mem_range.2 hk, h0, rfl⟩

section
variable {s o K M : ℕ} {ρ t : ℝ} {p : ℕ → ℝ}

lemma wF_pos (hρ : 0 < ρ) (k) : 0 < wF s o ρ k := by unfold wF; /-> ⊢ 0 < ↑(s * k + o).factorial * ρ ^ k -/ positivity
lemma wW_pos (hρ : 0 < ρ) (k) : 0 < wW s o ρ k := by unfold wW; /-> ⊢ 0 < ↑(s * k + 2 * o).factorial * ρ ^ k / 2 ^ (s * k + 2 * o) -/ positivity

lemma trial_at (ho : o < s) (k) : trial s o ρ t p (s * k + o) = t * Real.sqrt (wF s o ρ k) * p k := by
  rw [trial, if_pos (by rw [Nat.mul_add_mod, Nat.mod_eq_of_lt ho]), Nat.mul_add_div (by omega),
    Nat.div_eq_of_lt ho, add_zero]

lemma trial_ne (hp : ∀ k, K ≤ k → p k = 0) {n} (h : trial s o ρ t p n ≠ 0) : ∃ k < K, n = s * k + o := by
  unfold trial at h
  --> h : (if n % s = o then t * √(wF s o ρ (n / s)) * p (n / s) else 0) ≠ 0
  split_ifs at h with h1
  --> h1 : n % s = o;  h : t * √(wF s o ρ (n / s)) * p (n / s) ≠ 0
  · exact ⟨n / s, not_le.1 fun h2 => h (by simp [hp _ h2]), by rw [← h1, Nat.div_add_mod]⟩
  --> h1 : ¬n % s = o;  h : 0 ≠ 0
  · exact absurd rfl h

lemma trial_zero (ho : o < s) (hp : ∀ k, K ≤ k → p k = 0) {n} (h : s * K ≤ n) : trial s o ρ t p n = 0 := by
  by_contra h0
  --> h0 : ¬trial s o ρ t p n = 0  ⊢ False
  obtain ⟨k, hk, rfl⟩ := trial_ne hp h0
  --> k : ℕ;  hk : k < K;  h : s * K ≤ s * k + o;  h0 : ¬trial s o ρ t p (s * k + o) = 0
  nlinarith

lemma bet_weight (hρ : 0 < ρ) (a b) : Real.sqrt (wW s o ρ (a + b))
    = bet (s * a + o) (s * b + o) * Real.sqrt (wF s o ρ a) * Real.sqrt (wF s o ρ b) := by
  rw [bet, wF, wF, wW, ← Real.sqrt_mul (by positivity), ← Real.sqrt_mul (by positivity), Nat.cast_add_choose,
    show s * (a + b) + 2 * o = s * a + o + (s * b + o) by ring]
  --> ⊢ √(↑(s * a + o + (s * b + o)).factorial * ρ ^ (a + b) / 2 ^ (s * a + o + (s * b + o))) = √(↑(s * a + o + (s * b + o)).factorial / (↑(s * a + o).factorial * ↑(s * b + o).factorial) / 2 ^ (s * a + o + (s * b + o)) * (↑(s * a + o).factorial * ρ ^ a) * (↑(s * b + o).factorial * ρ ^ b))
  congr 1; field_simp; /-> ⊢ ρ ^ (a + b) = ρ ^ a * ρ ^ b -/ ring

lemma ampR_ne (hp : ∀ k, K ≤ k → p k = 0) {L} (h : ampR (trial s o ρ t p) L ≠ 0) :
    ∃ l < 2 * K, L = s * l + 2 * o := by
  obtain ⟨n, hn, h⟩ := exists_ne_zero_of_sum_ne_zero h
  --> n : ℕ;  hn : n ∈ range (L + 1);  h : bet n (L - n) * trial s o ρ t p n * trial s o ρ t p (L - n) ≠ 0
  obtain ⟨a, ha, h1⟩ := trial_ne hp (right_ne_zero_of_mul h)
  --> a : ℕ;  ha : a < K;  h1 : L - n = s * a + o
  obtain ⟨b, hb, h2⟩ := trial_ne hp (right_ne_zero_of_mul (left_ne_zero_of_mul h))
  --> b : ℕ;  hb : b < K;  h2 : n = s * b + o
  rw [mem_range] at hn
  --> hn : n < L + 1
  exact ⟨a + b, by omega, by rw [mul_add]; /-> ⊢ L = s * a + s * b + 2 * o -/ omega⟩

lemma ampR_at (ho : o < s) (hρ : 0 < ρ) (hp : ∀ k, K ≤ k → p k = 0) (l) :
    ampR (trial s o ρ t p) (s * l + 2 * o) = t ^ 2 * Real.sqrt (wW s o ρ l) * conv p p l := by
  rw [ampR, sparse_sum (s := s) (by omega) o (l + 1) (fun k hk => by nlinarith), conv, mul_sum]
  --> ⊢ ∑ k ∈ range (l + 1), bet (s * k + o) (s * l + 2 * o - (s * k + o)) * trial s o ρ t p (s * k + o) * trial s o ρ t p (s * l + 2 * o - (s * k + o)) = ∑ i ∈ range (l + 1), t ^ 2 * √(wW s o ρ l) * (p i * p (l - i))
  · refine sum_congr rfl fun a ha => ?_
    --> a : ℕ;  ha : a ∈ range (l + 1)
    --> ⊢ bet (s * a + o) (s * l + 2 * o - (s * a + o)) * trial s o ρ t p (s * a + o) * trial s o ρ t p (s * l + 2 * o - (s * a + o)) = t ^ 2 * √(wW s o ρ l) * (p a * p (l - a))
    obtain ⟨b, rfl⟩ := Nat.exists_eq_add_of_le (mem_range_succ_iff.1 ha)
    --> b : ℕ;  ha : a ∈ range (a + b + 1)
    --> ⊢ bet (s * a + o) (s * (a + b) + 2 * o - (s * a + o)) * trial s o ρ t p (s * a + o) * trial s o ρ t p (s * (a + b) + 2 * o - (s * a + o)) = t ^ 2 * √(wW s o ρ (a + b)) * (p a * p (a + b - a))
    rw [show s * (a + b) + 2 * o - (s * a + o) = s * b + o by rw [mul_add]; omega, trial_at ho, trial_at ho,
      bet_weight hρ, Nat.add_sub_cancel_left]
    --> ⊢ bet (s * a + o) (s * b + o) * (t * √(wF s o ρ a) * p a) * (t * √(wF s o ρ b) * p b) = t ^ 2 * (bet (s * a + o) (s * b + o) * √(wF s o ρ a) * √(wF s o ρ b)) * (p a * p b)
    ring
  --> ⊢ ∀ n < s * l + 2 * o + 1, bet n (s * l + 2 * o - n) * trial s o ρ t p n * trial s o ρ t p (s * l + 2 * o - n) ≠ 0 → ∃ k < l + 1, n = s * k + o
  · intro n hn h
    --> n : ℕ;  hn : n < s * l + 2 * o + 1
    --> h : bet n (s * l + 2 * o - n) * trial s o ρ t p n * trial s o ρ t p (s * l + 2 * o - n) ≠ 0
    obtain ⟨a, ha, h1⟩ := trial_ne hp (right_ne_zero_of_mul h)
    --> a : ℕ;  ha : a < K;  h1 : s * l + 2 * o - n = s * a + o
    obtain ⟨b, hb, h2⟩ := trial_ne hp (right_ne_zero_of_mul (left_ne_zero_of_mul h))
    --> b : ℕ;  hb : b < K;  h2 : n = s * b + o
    exact ⟨b, Nat.lt_succ_of_le (Nat.le_of_mul_le_mul_left (c := s) (by omega) (by omega)), h2⟩

lemma trial_sums (ho : o < s) (hρ : 0 < ρ) (hp : ∀ k, K ≤ k → p k = 0) (hM : 2 * (s * K) + 2 * s ≤ M) :
    nm M (cx (trial s o ρ t p)) = t ^ 2 * tN s o K ρ p ∧ kin M (cx (trial s o ρ t p)) = t ^ 2 * tT s o K ρ p ∧
    nm M (amp (cx (trial s o ρ t p)) (cx (trial s o ρ t p))) = (t ^ 2) ^ 2 * tV s o K ρ p := by
  have hs : 0 < s := by omega
  simp only [nm, kin, amp_cx]
  --> ⊢ ∑ n ∈ range M, ‖cx (trial s o ρ t p) n‖ ^ 2 = t ^ 2 * tN s o K ρ p ∧ ∑ n ∈ range M, (↑n + 1) * ‖cx (trial s o ρ t p) n‖ ^ 2 = t ^ 2 * tT s o K ρ p ∧ ∑ x ∈ range M, ‖↑(ampR (trial s o ρ t p) x)‖ ^ 2 = (t ^ 2) ^ 2 * tV s o K ρ p
  simp only [cx, Complex.norm_real, Real.norm_eq_abs, sq_abs, tN, tT, tV, mul_sum]
  --> ⊢ ∑ x ∈ range M, trial s o ρ t p x ^ 2 = ∑ i ∈ range K, t ^ 2 * (wF s o ρ i * p i ^ 2) ∧ ∑ x ∈ range M, (↑x + 1) * trial s o ρ t p x ^ 2 = ∑ i ∈ range K, t ^ 2 * (↑(s * i + o + 1) * wF s o ρ i * p i ^ 2) ∧ ∑ x ∈ range M, ampR (trial s o ρ t p) x ^ 2 = ∑ i ∈ range (2 * K), (t ^ 2) ^ 2 * (wW s o ρ i * conv p p i ^ 2)
  refine ⟨?_, ?_, ?_⟩
  --> ⊢ ∑ x ∈ range M, trial s o ρ t p x ^ 2 = ∑ i ∈ range K, t ^ 2 * (wF s o ρ i * p i ^ 2)
  · rw [sparse_sum hs o K (fun k hk => by nlinarith) fun n _ h => trial_ne hp (ne_zero_pow two_ne_zero h)]
    --> ⊢ ∑ k ∈ range K, trial s o ρ t p (s * k + o) ^ 2 = ∑ i ∈ range K, t ^ 2 * (wF s o ρ i * p i ^ 2)
    refine sum_congr rfl fun k _ => ?_
    --> k : ℕ;  x✝ : k ∈ range K  ⊢ trial s o ρ t p (s * k + o) ^ 2 = t ^ 2 * (wF s o ρ k * p k ^ 2)
    rw [trial_at ho, mul_pow, mul_pow, Real.sq_sqrt (wF_pos hρ k).le]; /-> ⊢ t ^ 2 * wF s o ρ k * p k ^ 2 = t ^ 2 * (wF s o ρ k * p k ^ 2) -/ ring
  --> ⊢ ∑ x ∈ range M, (↑x + 1) * trial s o ρ t p x ^ 2 = ∑ i ∈ range K, t ^ 2 * (↑(s * i + o + 1) * wF s o ρ i * p i ^ 2)
  · rw [sparse_sum hs o K (fun k hk => by nlinarith) fun n _ h =>
      trial_ne hp (ne_zero_pow two_ne_zero (right_ne_zero_of_mul h))]
    --> ⊢ ∑ k ∈ range K, (↑(s * k + o) + 1) * trial s o ρ t p (s * k + o) ^ 2 = …
    refine sum_congr rfl fun k _ => ?_
    --> k : ℕ;  x✝ : k ∈ range K
    --> ⊢ (↑(s * k + o) + 1) * trial s o ρ t p (s * k + o) ^ 2 = t ^ 2 * (↑(s * k + o + 1) * wF s o ρ k * p k ^ 2)
    rw [trial_at ho, mul_pow, mul_pow, Real.sq_sqrt (wF_pos hρ k).le]; push_cast; /-> ⊢ (↑s * ↑k + ↑o + 1) * (t ^ 2 * wF s o ρ k * p k ^ 2) = t ^ 2 * ((↑s * ↑k + ↑o + 1) * wF s o ρ k * p k ^ 2) -/ ring
  --> ⊢ ∑ x ∈ range M, ampR (trial s o ρ t p) x ^ 2 = ∑ i ∈ range (2 * K), (t ^ 2) ^ 2 * (wW s o ρ i * conv p p i ^ 2)
  · rw [sparse_sum hs (2 * o) (2 * K) (fun k hk => by nlinarith) fun n _ h => ampR_ne hp (ne_zero_pow two_ne_zero h)]
    --> ⊢ ∑ k ∈ range (2 * K), ampR (trial s o ρ t p) (s * k + 2 * o) ^ 2 = …
    refine sum_congr rfl fun k _ => ?_
    --> k : ℕ;  x✝ : k ∈ range (2 * K)
    --> ⊢ ampR (trial s o ρ t p) (s * k + 2 * o) ^ 2 = (t ^ 2) ^ 2 * (wW s o ρ k * conv p p k ^ 2)
    rw [ampR_at ho hρ hp, mul_pow, mul_pow, Real.sq_sqrt (wW_pos hρ k).le]; /-> ⊢ (t ^ 2) ^ 2 * wW s o ρ k * conv p p k ^ 2 = (t ^ 2) ^ 2 * (wW s o ρ k * conv p p k ^ 2) -/ ring

lemma trial_res {κ μ : ℝ} (ho : o < s) (hρ : 0 < ρ) (hp : ∀ k, K ≤ k → p k = 0) (hM : 2 * (s * K) + 2 * s ≤ M)
    (ht : 2 * κ * t ^ 2 = 1) : ∑ n ∈ range M, res κ μ M (trial s o ρ t p) n ^ 2 = t ^ 2 * tR s o K ρ μ p := by
  have hs : 0 < s := by omega
  rw [sparse_sum hs o (2 * K) (fun k hk => by nlinarith), tR, mul_sum]
  --> ⊢ ∑ k ∈ range (2 * K), res κ μ M (trial s o ρ t p) (s * k + o) ^ 2 = ∑ i ∈ range (2 * K), t ^ 2 * (tres s o K ρ μ p i ^ 2 / wF s o ρ i)
  · refine sum_congr rfl fun k hk => ?_
    --> k : ℕ;  hk : k ∈ range (2 * K)
    --> ⊢ res κ μ M (trial s o ρ t p) (s * k + o) ^ 2 = t ^ 2 * (tres s o K ρ μ p k ^ 2 / wF s o ρ k)
    have hF := wF_pos (s := s) (o := o) hρ k
    --> hF : 0 < wF s o ρ k
    have hF2 := Real.sq_sqrt hF.le
    --> hF2 : √(wF s o ρ k) ^ 2 = wF s o ρ k
    have e : (∑ L ∈ range M, ampR (trial s o ρ t p) L * jac (trial s o ρ t p) L (s * k + o)) * Real.sqrt (wF s o ρ k)
        = t ^ 3 * ∑ e ∈ range (2 * K - k), wW s o ρ (k + e) * conv p p (k + e) * p e := by
      rw [sparse_sum hs (2 * o) (2 * K) (fun k hk => by nlinarith) fun n _ h => ampR_ne hp (left_ne_zero_of_mul h),
        ← sum_range_add_sum_Ico (n := 2 * K) _ (mem_range.1 hk).le, sum_eq_zero, zero_add, sum_Ico_eq_sum_range, sum_mul, mul_sum]
      --> ⊢ ∑ i ∈ range (2 * K - k), ampR (trial s o ρ t p) (s * (k + i) + 2 * o) * jac (trial s o ρ t p) (s * (k + i) + 2 * o) (s * k + o) * √(wF s o ρ k) = ∑ i ∈ range (2 * K - k), t ^ 3 * (wW s o ρ (k + i) * conv p p (k + i) * p i)
      · refine sum_congr rfl fun b _ => ?_
        --> b : ℕ;  x✝ : b ∈ range (2 * K - k)
        --> ⊢ ampR (trial s o ρ t p) (s * (k + b) + 2 * o) * jac (trial s o ρ t p) (s * (k + b) + 2 * o) (s * k + o) * √(wF s o ρ k) = t ^ 3 * (wW s o ρ (k + b) * conv p p (k + b) * p b)
        rw [ampR_at ho hρ hp, jac, if_pos (by nlinarith),
          show s * (k + b) + 2 * o - (s * k + o) = s * b + o by rw [mul_add]; omega, trial_at ho]
        --> ⊢ t ^ 2 * √(wW s o ρ (k + b)) * conv p p (k + b) * (bet (s * k + o) (s * b + o) * (t * √(wF s o ρ b) * p b)) * √(wF s o ρ k) = …
        conv_rhs => rw [← Real.sq_sqrt (wW_pos hρ (k + b)).le]
        --> ⊢ … = t ^ 3 * (√(wW s o ρ (k + b)) ^ 2 * conv p p (k + b) * p b)
        rw [bet_weight hρ]; /-> ⊢ t ^ 2 * (bet (s * k + o) (s * b + o) * √(wF s o ρ k) * √(wF s o ρ b)) * conv p p (k + b) * … * √(wF s o ρ k) = t ^ 3 * ((bet (s * k + o) (s * b + o) * √(wF s o ρ k) * √(wF s o ρ b)) ^ 2 * conv p p (k + b) * p b) -/ ring
      --> ⊢ ∀ x ∈ range k, ampR (trial s o ρ t p) (s * x + 2 * o) * jac (trial s o ρ t p) (s * x + 2 * o) (s * k + o) = 0
      · intro l hl
        --> l : ℕ;  hl : l ∈ range k
        --> ⊢ ampR (trial s o ρ t p) (s * l + 2 * o) * jac (trial s o ρ t p) (s * l + 2 * o) (s * k + o) = 0
        rw [jac, if_neg (by rw [mem_range] at hl; nlinarith), mul_zero]
    have e2 : res κ μ M (trial s o ρ t p) (s * k + o) * Real.sqrt (wF s o ρ k) = t * tres s o K ρ μ p k := by
      rw [res, tres, trial_at ho]; push_cast
      --> ⊢ ((↑s * ↑k + ↑o + 1 - μ) * (t * √(wF s o ρ k) * p k) + 2 * κ * ∑ L ∈ range M, ampR (trial s o ρ t p) L * jac (trial s o ρ t p) L (s * k + o)) * √(wF s o ρ k) = t * ((↑s * ↑k + ↑o + 1 - μ) * wF s o ρ k * p k + ∑ e ∈ range (2 * K - k), wW s o ρ (k + e) * conv p p (k + e) * p e)
      linear_combination 2 * κ * e + (s * k + o + 1 - μ) * t * p k * hF2
        + t * (∑ e ∈ range (2 * K - k), wW s o ρ (k + e) * conv p p (k + e) * p e) * ht
    rw [← mul_div_assoc, ← mul_pow, ← e2, mul_pow, hF2]; /-> ⊢ … = res κ μ M (trial s o ρ t p) (s * k + o) ^ 2 * wF s o ρ k / wF s o ρ k -/ field_simp
  --> ⊢ ∀ n < M, res κ μ M (trial s o ρ t p) n ^ 2 ≠ 0 → ∃ k < 2 * K, n = s * k + o
  · intro n _ h
    --> n : ℕ;  a✝ : n < M;  h : res κ μ M (trial s o ρ t p) n ^ 2 ≠ 0
    by_cases h0 : trial s o ρ t p n = 0
    --> h0 : trial s o ρ t p n = 0
    · rw [res, h0, mul_zero, zero_add] at h
      --> h : (2 * κ * ∑ L ∈ range M, ampR (trial s o ρ t p) L * jac (trial s o ρ t p) L n) ^ 2 ≠ 0
      obtain ⟨L, -, h⟩ := exists_ne_zero_of_sum_ne_zero (right_ne_zero_of_mul (ne_zero_pow two_ne_zero h))
      --> L : ℕ;  h : ampR (trial s o ρ t p) L * jac (trial s o ρ t p) L n ≠ 0
      obtain ⟨l, hl, rfl⟩ := ampR_ne hp (left_ne_zero_of_mul h)
      --> l : ℕ;  hl : l < 2 * K
      --> h : ampR (trial s o ρ t p) (s * l + 2 * o) * jac (trial s o ρ t p) (s * l + 2 * o) n ≠ 0
      obtain ⟨h1, h2⟩ := ite_ne_right_iff.1 (right_ne_zero_of_mul h)
      --> h1 : n ≤ s * l + 2 * o;  h2 : bet n (s * l + 2 * o - n) * trial s o ρ t p (s * l + 2 * o - n) ≠ 0
      obtain ⟨b, -, hb⟩ := trial_ne hp (right_ne_zero_of_mul h2)
      --> b : ℕ;  hb : s * l + 2 * o - n = s * b + o
      have : b ≤ l := by
        by_contra hh
        --> hh : ¬b ≤ l  ⊢ False
        have := Nat.mul_le_mul_left s (show l + 1 ≤ b by omega)
        --> this : s * (l + 1) ≤ s * b
        rw [mul_add] at this; /-> this : s * l + s * 1 ≤ s * b -/ omega
      obtain ⟨k, rfl⟩ := Nat.exists_eq_add_of_le this
      --> k : ℕ;  hl : b + k < 2 * K
      --> h : ampR (trial s o ρ t p) (s * (b + k) + 2 * o) * jac (trial s o ρ t p) (s * (b + k) + 2 * o) n ≠ 0
      --> h1 : n ≤ s * (b + k) + 2 * o
      --> h2 : bet n (s * (b + k) + 2 * o - n) * trial s o ρ t p (s * (b + k) + 2 * o - n) ≠ 0
      --> hb : s * (b + k) + 2 * o - n = s * b + o;  this : b ≤ b + k
      exact ⟨k, by omega, by rw [mul_add] at hb h1; /-> h1 : n ≤ s * b + s * k + 2 * o;  hb : s * b + s * k + 2 * o - n = s * b + o -/ omega⟩
    --> h0 : ¬trial s o ρ t p n = 0
    · obtain ⟨k, hk, e⟩ := trial_ne hp h0
      --> k : ℕ;  hk : k < K;  e : n = s * k + o
      exact ⟨k, by omega, e⟩

theorem upper {b : ℝ} (ho : o < s) (hρ : 0 < ρ) (hp : ∀ k, K ≤ k → p k = 0) (h0 : 0 < tN s o K ρ p)
    (h : tT s o K ρ p / tN s o K ρ p + kap * tV s o K ρ p / tN s o K ρ p ^ 2 < b) : ¬Claim b := by
  obtain ⟨h1, h2, h3⟩ := trial_sums (t := 1) ho hρ hp le_rfl
  --> h1 : nm (2 * (s * K) + 2 * s) (cx (trial s o ρ 1 p)) = 1 ^ 2 * tN s o K ρ p
  --> h2 : kin (2 * (s * K) + 2 * s) (cx (trial s o ρ 1 p)) = 1 ^ 2 * tT s o K ρ p
  --> h3 : nm (2 * (s * K) + 2 * s) (amp (cx (trial s o ρ 1 p)) (cx (trial s o ρ 1 p))) = (1 ^ 2) ^ 2 * tV s o K ρ p
  simp only [one_pow, one_mul] at h1 h2 h3
  --> h1 : nm (2 * (s * K) + 2 * s) (cx (trial s o ρ 1 p)) = tN s o K ρ p
  --> h2 : kin (2 * (s * K) + 2 * s) (cx (trial s o ρ 1 p)) = tT s o K ρ p
  --> h3 : nm (2 * (s * K) + 2 * s) (amp (cx (trial s o ρ 1 p)) (cx (trial s o ρ 1 p))) = tV s o K ρ p
  exact not_claim (K := s * K) (M := 2 * (s * K) + 2 * s) (cx (trial s o ρ 1 p))
    (fun n hn => by simp [cx, trial_zero ho hp hn]) (by omega) (h1 ▸ h0) (by rwa [h1, h2, h3])

lemma kap_pos : 0 < kap := by unfold kap coupling; /-> ⊢ 0 < 300 / (4 * Real.pi) -/ positivity

theorem lower {b E0 ε μ lam d τ pin ν : ℝ} {N KG R a1 a2 : ℕ} {γ v w r e x y z rk}
    (ho : o < s) (hρ : 0 < ρ) (hp : ∀ k, K ≤ k → p k = 0) (hε : 0 < ε)
    (hB : Blocks (N + 1) (symK (sosK kap E0 N KG R (N + 1) γ (link a1 a2 v w r x y z))))
    (hC : Chain (N + 1) a1 a2 v w r e x y z rk ε)
    (H : Convex kap μ lam (∑ i ∈ range (N + 1), e i ^ 2) d τ pin N a1 a2 v ν) (hv : ∀ n, N ≤ n → v n = 0)
    (huv : ∑ n ∈ range (s * K + N), (trial s o ρ (Real.sqrt (1 / (2 * kap))) p n - v n) ^ 2 ≤ d ^ 2)
    (h1 : b ≤ E0 + ε ^ 2)
    (h2 : b ≤ μ + (tT s o K ρ p - μ * tN s o K ρ p + tV s o K ρ p / 2 - tR s o K ρ μ p / lam) / (2 * kap)) :
    Claim b := by
  have hκ := kap_pos
  --> hκ : 0 < kap
  refine claim_of (2 * (s * K) + 2 * s + 2 * N) fun M hM c hc => ?_
  --> M : ℕ;  hM : 2 * (s * K) + 2 * s + 2 * N ≤ M;  c : ℕ → ℂ;  hc : nm M c = 1  ⊢ b ≤ en kap M c
  have ht := Real.sq_sqrt (show 0 ≤ 1 / (2 * kap) by positivity)
  --> ht : √(1 / (2 * kap)) ^ 2 = 1 / (2 * kap)
  refine (le_min h1 (h2.trans_eq ?_)).trans (sharp_bound (u := trial s o ρ (Real.sqrt (1 / (2 * kap))) p)
    hκ.le hε.le hB hC H hv (by omega) hc ?_)
  --> ⊢ μ + (tT s o K ρ p - μ * tN s o K ρ p + tV s o K ρ p / 2 - tR s o K ρ μ p / lam) / (2 * kap) = μ + en kap M (cx (trial s o ρ (√(1 / (2 * kap))) p)) - μ * nm M (cx (trial s o ρ (√(1 / (2 * kap))) p)) - (∑ n ∈ range M, res kap μ M (trial s o ρ (√(1 / (2 * kap))) p) n ^ 2) / lam
  · obtain ⟨e1, e2, e3⟩ := trial_sums (M := M) (t := Real.sqrt (1 / (2 * kap))) ho hρ hp (by omega)
    --> e1 : nm M (cx (trial s o ρ (√(1 / (2 * kap))) p)) = √(1 / (2 * kap)) ^ 2 * tN s o K ρ p
    --> e2 : kin M (cx (trial s o ρ (√(1 / (2 * kap))) p)) = √(1 / (2 * kap)) ^ 2 * tT s o K ρ p
    --> e3 : nm M (amp (cx (trial s o ρ (√(1 / (2 * kap))) p)) (cx (trial s o ρ (√(1 / (2 * kap))) p))) = (√(1 / (2 * kap)) ^ 2) ^ 2 * tV s o K ρ p
    rw [en, e1, e2, e3, trial_res ho hρ hp (by omega) (by rw [ht]; field_simp), ht]
    --> ⊢ … = μ + (1 / (2 * kap) * tT s o K ρ p + kap * ((1 / (2 * kap)) ^ 2 * tV s o K ρ p)) - μ * (1 / (2 * kap) * tN s o K ρ p) - 1 / (2 * kap) * tR s o K ρ μ p / lam
    have := H.1
    --> this : 0 < lam
    field_simp; /-> ⊢ μ * 2 ^ 2 * lam * kap + (((tT s o K ρ p - μ * tN s o K ρ p) * 2 + tV s o K ρ p) * lam - 2 * tR s o K ρ μ p) = lam * (μ * 2 ^ 2 * kap + (tT s o K ρ p * 2 + tV s o K ρ p) - μ * tN s o K ρ p * 2) - 2 * tR s o K ρ μ p -/ ring
  --> ⊢ ∑ n ∈ range M, (trial s o ρ (√(1 / (2 * kap))) p n - v n) ^ 2 ≤ d ^ 2
  · rwa [sum_cut (n := s * K + N) (by omega) fun i hi _ => by
      --> i : ℕ;  hi : s * K + N ≤ i;  x✝ : i < M  ⊢ (trial s o ρ (√(1 / (2 * kap))) p i - v i) ^ 2 = 0
      rw [trial_zero ho hp (by omega), hv i (by omega)]; /-> ⊢ (0 - 0) ^ 2 = 0 -/ simp]

theorem plain {E0 : ℝ} {N KG R : ℕ} {γ} (hB : Blocks (N + 1) (symK (sosK kap E0 N KG R 0 γ fun _ _ _ => 0))) :
    Claim E0 :=
  claim_of N fun M hM c hc => by simpa using sos kap_pos.le (by simp) hB hM hc

end
end LLL
end

/-! ## π by Machin's formula and binary splitting -/
namespace LLL
open Finset

/-- Makes the kernel evaluate `n` before it goes on. -/
noncomputable def strict {α : Type} (n : ℕ) (k : ℕ → α) : α := Nat.rec (k 0) (fun m _ => k (Nat.succ m)) n

@[simp] lemma strict_eq {α : Type} (n : ℕ) (k : ℕ → α) : strict n k = k n := by cases n <;> rfl

/-- Two consecutive terms of the series of `arctan (1 / x)`. -/
noncomputable def atanTerm (x k : ℕ) : ℝ :=
  1 / ((4 * k + 1) * (x : ℝ) ^ (4 * k + 1)) - 1 / ((4 * k + 3) * (x : ℝ) ^ (4 * k + 3))

noncomputable def split (x d : ℕ) : ℕ → ℕ × ℕ :=
  Nat.rec (fun a => (Nat.mul (Nat.sub (Nat.mul (Nat.add a 3) (Nat.mul x x)) (Nat.add a 1)) x, Nat.mul (Nat.add a 1) (Nat.add a 3)))
    (fun d f a => strict (Nat.mul 4 (Nat.pow 2 d)) fun e => strict (Nat.add a e) fun a' =>
      Prod.rec (fun t1 b1 => Prod.rec (fun t2 b2 =>
        strict (Nat.add (Nat.mul (Nat.mul t1 b2) (Nat.pow x e)) (Nat.mul t2 b1)) fun t =>
        strict (Nat.mul b1 b2) fun b => (t, b)) (f a')) (f a)) d

lemma split_succ (x d a) : split x (d + 1) a =
    ((split x d a).1 * (split x d (a + 4 * 2 ^ d)).2 * x ^ (4 * 2 ^ d) + (split x d (a + 4 * 2 ^ d)).1 * (split x d a).2,
      (split x d a).2 * (split x d (a + 4 * 2 ^ d)).2) := by
  show strict (4 * 2 ^ d) (fun e => strict (a + e) fun a' =>
    strict ((split x d a).1 * (split x d a').2 * x ^ e + (split x d a').1 * (split x d a).2) fun t =>
    strict ((split x d a).2 * (split x d a').2) fun b => (t, b)) = _
  --> ⊢ (strict (4 * 2 ^ d) fun e => strict (a + e) fun a' => strict ((split x d a).1 * (split x d a').2 * x ^ e + (split x d a').1 * (split x d a).2) fun t => strict ((split x d a).2 * (split x d a').2) fun b => (t, b)) = …
  simp only [strict_eq]

lemma split_spec {x : ℕ} (hx : 0 < x) (d k : ℕ) : 0 < (split x d (4 * k)).2 ∧
    ∑ i ∈ range (2 ^ d), atanTerm x (k + i)
      = (split x d (4 * k)).1 / ((split x d (4 * k)).2 * (x : ℝ) ^ (4 * (k + 2 ^ d))) := by
  induction d generalizing k with
  | zero =>
    --> ⊢ 0 < (split x 0 (4 * k)).2 ∧ ∑ i ∈ range (2 ^ 0), atanTerm x (k + i) = ↑(split x 0 (4 * k)).1 / (↑(split x 0 (4 * k)).2 * ↑x ^ (4 * (k + 2 ^ 0)))
    have e : split x 0 (4 * k) = (((4 * k + 3) * (x * x) - (4 * k + 1)) * x, (4 * k + 1) * (4 * k + 3)) := rfl
    have : 4 * k + 1 ≤ (4 * k + 3) * (x * x) := by nlinarith [Nat.mul_pos hx hx]
    refine ⟨by rw [e]; positivity, ?_⟩
    --> ⊢ ∑ i ∈ range (2 ^ 0), atanTerm x (k + i) = ↑(split x 0 (4 * k)).1 / (↑(split x 0 (4 * k)).2 * ↑x ^ (4 * (k + 2 ^ 0)))
    simp only [e, pow_zero, sum_range_one, add_zero, atanTerm]
    --> ⊢ 1 / ((4 * ↑k + 1) * ↑x ^ (4 * k + 1)) - 1 / ((4 * ↑k + 3) * ↑x ^ (4 * k + 3)) = ↑(((4 * k + 3) * (x * x) - (4 * k + 1)) * x) / (↑((4 * k + 1) * (4 * k + 3)) * ↑x ^ (4 * (k + 1)))
    push_cast [this]; field_simp; /-> ⊢ ((4 * ↑k + 3) * ↑x ^ (4 * k + 3) - (4 * ↑k + 1) * ↑x ^ (4 * k + 1)) * ↑x ^ (4 * (k + 1)) = ↑x ^ (4 * k + 1) * ↑x ^ (4 * k + 3) * ↑x * ((4 * ↑k + 3) * ↑x ^ 2 - (4 * ↑k + 1)) -/ ring
  | succ d ih =>
    --> ih : ∀ (k : ℕ), 0 < (split x d (4 * k)).2 ∧ ∑ i ∈ range (2 ^ d), atanTerm x (k + i) = ↑(split x d (4 * k)).1 / (↑(split x d (4 * k)).2 * ↑x ^ (4 * (k + 2 ^ d)))
    --> ⊢ 0 < (split x (d + 1) (4 * k)).2 ∧ ∑ i ∈ range (2 ^ (d + 1)), atanTerm x (k + i) = ↑(split x (d + 1) (4 * k)).1 / (↑(split x (d + 1) (4 * k)).2 * ↑x ^ (4 * (k + 2 ^ (d + 1))))
    obtain ⟨p1, e1⟩ := ih k
    --> p1 : 0 < (split x d (4 * k)).2
    --> e1 : ∑ i ∈ range (2 ^ d), atanTerm x (k + i) = ↑(split x d (4 * k)).1 / (↑(split x d (4 * k)).2 * ↑x ^ (4 * (k + 2 ^ d)))
    obtain ⟨p2, e2⟩ := ih (k + 2 ^ d)
    --> p2 : 0 < (split x d (4 * (k + 2 ^ d))).2
    --> e2 : ∑ i ∈ range (2 ^ d), atanTerm x (k + 2 ^ d + i) = ↑(split x d (4 * (k + 2 ^ d))).1 / (↑(split x d (4 * (k + 2 ^ d))).2 * ↑x ^ (4 * (k + 2 ^ d + 2 ^ d)))
    rw [split_succ, ← mul_add 4]
    refine ⟨Nat.mul_pos p1 p2, ?_⟩
    rw [pow_succ, mul_two, sum_range_add, e1]
    simp only [← add_assoc]
    --> ⊢ ↑(split x d (4 * k)).1 / (↑(split x d (4 * k)).2 * ↑x ^ (4 * (k + 2 ^ d))) + ∑ x_1 ∈ range (2 ^ d), atanTerm x (k + 2 ^ d + x_1) = ↑((split x d (4 * k)).1 * (split x d (4 * (k + 2 ^ d))).2 * x ^ (4 * 2 ^ d) + (split x d (4 * (k + 2 ^ d))).1 * (split x d (4 * k)).2) / (↑((split x d (4 * k)).2 * (split x d (4 * (k + 2 ^ d))).2) * ↑x ^ (4 * (k + 2 ^ d + 2 ^ d)))
    rw [e2]
    --> ⊢ … + ↑(split x d (4 * (k + 2 ^ d))).1 / (↑(split x d (4 * (k + 2 ^ d))).2 * ↑x ^ (4 * (k + 2 ^ d + 2 ^ d))) = …
    generalize split x d (4 * k) = A at *
    --> A : ℕ × ℕ;  p1 : 0 < A.2
    --> e1 : ∑ i ∈ range (2 ^ d), atanTerm x (k + i) = ↑A.1 / (↑A.2 * ↑x ^ (4 * (k + 2 ^ d)))
    --> ⊢ ↑A.1 / (↑A.2 * ↑x ^ (4 * (k + 2 ^ d))) + … = ↑(A.1 * (split x d (4 * (k + 2 ^ d))).2 * x ^ (4 * 2 ^ d) + (split x d (4 * (k + 2 ^ d))).1 * A.2) / (↑(A.2 * (split x d (4 * (k + 2 ^ d))).2) * ↑x ^ (4 * (k + 2 ^ d + 2 ^ d)))
    generalize split x d (4 * (k + 2 ^ d)) = B at *
    --> B : ℕ × ℕ;  p2 : 0 < B.2
    --> e2 : ∑ i ∈ range (2 ^ d), atanTerm x (k + 2 ^ d + i) = ↑B.1 / (↑B.2 * ↑x ^ (4 * (k + 2 ^ d + 2 ^ d)))
    --> ⊢ … + ↑B.1 / (↑B.2 * ↑x ^ (4 * (k + 2 ^ d + 2 ^ d))) = ↑(A.1 * B.2 * x ^ (4 * 2 ^ d) + B.1 * A.2) / (↑(A.2 * B.2) * ↑x ^ (4 * (k + 2 ^ d + 2 ^ d)))
    generalize 2 ^ d = m
    --> m : ℕ
    --> ⊢ ↑A.1 / (↑A.2 * ↑x ^ (4 * (k + m))) + ↑B.1 / (↑B.2 * ↑x ^ (4 * (k + m + m))) = ↑(A.1 * B.2 * x ^ (4 * m) + B.1 * A.2) / (↑(A.2 * B.2) * ↑x ^ (4 * (k + m + m)))
    push_cast; field_simp; /-> ⊢ ↑A.1 * ↑B.2 * ↑x ^ (4 * (k + m + m)) + ↑A.2 * ↑x ^ (4 * (k + m)) * ↑B.1 = ↑x ^ (4 * (k + m)) * (↑A.1 * ↑B.2 * ↑x ^ (4 * m) + ↑A.2 * ↑B.1) -/ ring

lemma atan_bounds {x : ℕ} (hx : 1 < x) (n : ℕ) : ∑ i ∈ range n, atanTerm x i ≤ Real.arctan (x : ℝ)⁻¹ ∧
    Real.arctan (x : ℝ)⁻¹ ≤ ∑ i ∈ range n, atanTerm x i + 1 / (x : ℝ) ^ (4 * n) := by
  have h1 : (1 : ℝ) < x := by exact_mod_cast hx
  let f : ℕ → ℝ := fun i => 1 / ((2 * i + 1) * (x : ℝ) ^ (2 * i + 1))
  have hf : Antitone f := fun i j h => by simp only [f]; gcongr; /-> i j : ℕ;  h : i ≤ j  ⊢ 1 ≤ ↑x -/ exact h1.le
  have ht : Filter.Tendsto (fun n => ∑ i ∈ range n, (-1) ^ i * f i) .atTop (nhds (Real.arctan (x : ℝ)⁻¹)) := by
    refine (Real.hasSum_arctan (x := (x : ℝ)⁻¹) (by simpa using inv_lt_one_of_one_lt₀ h1)).tendsto_sum_nat.congr fun n => ?_
    --> ⊢ ∑ i ∈ range n, (-1) ^ i * (↑x)⁻¹ ^ (2 * i + 1) / ↑(2 * i + 1) = ∑ i ∈ range n, (-1) ^ i * f i
    refine sum_congr rfl fun i _ => ?_
    --> i : ℕ;  x✝ : i ∈ range n  ⊢ (-1) ^ i * (↑x)⁻¹ ^ (2 * i + 1) / ↑(2 * i + 1) = (-1) ^ i * f i
    simp only [f, inv_pow]; push_cast; /-> ⊢ (-1) ^ i * (↑x ^ (2 * i + 1))⁻¹ / (2 * ↑i + 1) = (-1) ^ i * (1 / ((2 * ↑i + 1) * ↑x ^ (2 * i + 1))) -/ field_simp
  have e : ∑ i ∈ range (2 * n), (-1) ^ i * f i = ∑ i ∈ range n, atanTerm x i := by
    induction n with
    --> ⊢ ∑ i ∈ range (2 * 0), (-1) ^ i * f i = ∑ i ∈ range 0, atanTerm x i
    | zero => simp
    | succ n ih =>
      --> ih : ∑ i ∈ range (2 * n), (-1) ^ i * f i = ∑ i ∈ range n, atanTerm x i
      --> ⊢ ∑ i ∈ range (2 * (n + 1)), (-1) ^ i * f i = ∑ i ∈ range (n + 1), atanTerm x i
      rw [Nat.mul_succ, sum_range_succ, sum_range_succ, ih, sum_range_succ, pow_succ, pow_mul, neg_one_sq, one_pow]
      --> ⊢ ∑ i ∈ range n, atanTerm x i + 1 * f (2 * n) + 1 * -1 * f (2 * n + 1) = ∑ x_1 ∈ range n, atanTerm x x_1 + atanTerm x n
      simp only [f, atanTerm]; push_cast; /-> ⊢ ∑ i ∈ range n, (1 / ((4 * ↑i + 1) * ↑x ^ (4 * i + 1)) - 1 / ((4 * ↑i + 3) * ↑x ^ (4 * i + 3))) + 1 * (1 / ((2 * (2 * ↑n) + 1) * ↑x ^ (2 * (2 * n) + 1))) + 1 * -1 * (1 / ((2 * (2 * ↑n + 1) + 1) * ↑x ^ (2 * (2 * n + 1) + 1))) = ∑ i ∈ range n, (1 / ((4 * ↑i + 1) * ↑x ^ (4 * i + 1)) - 1 / ((4 * ↑i + 3) * ↑x ^ (4 * i + 3))) + (1 / ((4 * ↑n + 1) * ↑x ^ (4 * n + 1)) - 1 / ((4 * ↑n + 3) * ↑x ^ (4 * n + 3))) -/ ring
  refine ⟨e ▸ hf.alternating_series_le_tendsto ht n, (hf.tendsto_le_alternating_series ht n).trans ?_⟩
  --> ⊢ ∑ i ∈ range (2 * n + 1), (-1) ^ i * f i ≤ ∑ i ∈ range n, atanTerm x i + 1 / ↑x ^ (4 * n)
  rw [sum_range_succ, e, pow_mul (-1), neg_one_sq, one_pow, one_mul, ← one_mul ((x : ℝ) ^ (4 * n))]
  --> ⊢ ∑ i ∈ range n, atanTerm x i + f (2 * n) ≤ ∑ i ∈ range n, atanTerm x i + 1 / (1 * ↑x ^ (4 * n))
  simp only [f]; gcongr
  --> ⊢ 1 ≤ 2 * ↑(2 * n) + 1
  · simp
  --> ⊢ 1 ≤ ↑x
  · exact h1.le
  --> ⊢ 4 * n ≤ 2 * (2 * n) + 1
  · omega

/-- Checks that `a / b` is within `2^-e` of π. -/
noncomputable def piCheck (d1 d2 a b e : ℕ) : Bool :=
  Prod.rec (fun t1 b1 => Prod.rec (fun t2 b2 => strict (5 ^ (4 * 2 ^ d1)) fun p1 => strict (239 ^ (4 * 2 ^ d2)) fun p2 =>
    strict (b1 * p1) fun q1 => strict (b2 * p2) fun q2 => strict (16 * t1 * (q2 * b)) fun u =>
    strict ((4 * t2 * b + a * q2) * q1) fun v => strict (q1 * (q2 * b)) fun w => strict (2 ^ e) fun z =>
    Nat.ble (32 * z) p1 && Nat.ble (32 * z) p2 && Nat.ble ((u - v + (v - u)) * (2 * z)) w) (split 239 d2 0)) (split 5 d1 0)

lemma pi_near {d1 d2 a b e : ℕ} (hb : 0 < b) (h : piCheck d1 d2 a b e = true) : |Real.pi - a / b| ≤ 1 / 2 ^ e := by
  obtain ⟨p1, e1⟩ := split_spec (x := 5) (by norm_num) d1 0
  --> p1 : 0 < (split 5 d1 (4 * 0)).2
  --> e1 : ∑ i ∈ range (2 ^ d1), atanTerm 5 (0 + i) = ↑(split 5 d1 (4 * 0)).1 / (↑(split 5 d1 (4 * 0)).2 * ↑5 ^ (4 * (0 + 2 ^ d1)))
  obtain ⟨p2, e2⟩ := split_spec (x := 239) (by norm_num) d2 0
  --> p2 : 0 < (split 239 d2 (4 * 0)).2
  --> e2 : ∑ i ∈ range (2 ^ d2), atanTerm 239 (0 + i) = ↑(split 239 d2 (4 * 0)).1 / (↑(split 239 d2 (4 * 0)).2 * ↑239 ^ (4 * (0 + 2 ^ d2)))
  obtain ⟨l1, u1⟩ := atan_bounds (x := 5) (by norm_num) (2 ^ d1)
  --> l1 : ∑ i ∈ range (2 ^ d1), atanTerm 5 i ≤ Real.arctan (↑5)⁻¹
  --> u1 : Real.arctan (↑5)⁻¹ ≤ ∑ i ∈ range (2 ^ d1), atanTerm 5 i + 1 / ↑5 ^ (4 * 2 ^ d1)
  obtain ⟨l2, u2⟩ := atan_bounds (x := 239) (by norm_num) (2 ^ d2)
  --> l2 : ∑ i ∈ range (2 ^ d2), atanTerm 239 i ≤ Real.arctan (↑239)⁻¹
  --> u2 : Real.arctan (↑239)⁻¹ ≤ ∑ i ∈ range (2 ^ d2), atanTerm 239 i + 1 / ↑239 ^ (4 * 2 ^ d2)
  simp only [zero_add, mul_zero] at p1 p2 e1 e2
  --> p1 : 0 < (split 5 d1 0).2;  p2 : 0 < (split 239 d2 0).2
  --> e1 : ∑ x ∈ range (2 ^ d1), atanTerm 5 x = ↑(split 5 d1 0).1 / (↑(split 5 d1 0).2 * ↑5 ^ (4 * 2 ^ d1))
  --> e2 : ∑ x ∈ range (2 ^ d2), atanTerm 239 x = ↑(split 239 d2 0).1 / (↑(split 239 d2 0).2 * ↑239 ^ (4 * 2 ^ d2))
  rw [e1] at l1 u1
  --> l1 : ↑(split 5 d1 0).1 / (↑(split 5 d1 0).2 * ↑5 ^ (4 * 2 ^ d1)) ≤ Real.arctan (↑5)⁻¹
  --> u1 : Real.arctan (↑5)⁻¹ ≤ ↑(split 5 d1 0).1 / (↑(split 5 d1 0).2 * ↑5 ^ (4 * 2 ^ d1)) + 1 / ↑5 ^ (4 * 2 ^ d1)
  rw [e2] at l2 u2
  --> l2 : ↑(split 239 d2 0).1 / (↑(split 239 d2 0).2 * ↑239 ^ (4 * 2 ^ d2)) ≤ Real.arctan (↑239)⁻¹
  --> u2 : Real.arctan (↑239)⁻¹ ≤ ↑(split 239 d2 0).1 / (↑(split 239 d2 0).2 * ↑239 ^ (4 * 2 ^ d2)) + 1 / ↑239 ^ (4 * 2 ^ d2)
  clear e1 e2
  unfold piCheck at h
  generalize split 5 d1 0 = A at *
  --> A : ℕ × ℕ
  --> h : Prod.rec (fun t1 b1 => Prod.rec (fun t2 b2 => strict (5 ^ (4 * 2 ^ d1)) fun p1 => strict (239 ^ (4 * 2 ^ d2)) fun p2 => strict (b1 * p1) fun q1 => strict (b2 * p2) fun q2 => strict (16 * t1 * (q2 * b)) fun u => strict ((4 * t2 * b + a * q2) * q1) fun v => strict (q1 * (q2 * b)) fun w => strict (2 ^ e) fun z => (32 * z).ble p1 && (32 * z).ble p2 && ((u - v + (v - u)) * (2 * z)).ble w) (split 239 d2 0)) A = true
  --> l1 : ↑A.1 / (↑A.2 * ↑5 ^ (4 * 2 ^ d1)) ≤ Real.arctan (↑5)⁻¹
  --> u1 : Real.arctan (↑5)⁻¹ ≤ ↑A.1 / (↑A.2 * ↑5 ^ (4 * 2 ^ d1)) + 1 / ↑5 ^ (4 * 2 ^ d1);  p1 : 0 < A.2
  generalize split 239 d2 0 = B at *
  --> B : ℕ × ℕ;  l2 : ↑B.1 / (↑B.2 * ↑239 ^ (4 * 2 ^ d2)) ≤ Real.arctan (↑239)⁻¹
  --> u2 : Real.arctan (↑239)⁻¹ ≤ ↑B.1 / (↑B.2 * ↑239 ^ (4 * 2 ^ d2)) + 1 / ↑239 ^ (4 * 2 ^ d2)
  --> p2 : 0 < B.2;  h : Prod.rec (fun t1 b1 => Prod.rec … B) A = true
  generalize 4 * 2 ^ d1 = n1 at *
  --> n1 : ℕ;  l1 : ↑A.1 / (↑A.2 * ↑5 ^ n1) ≤ Real.arctan (↑5)⁻¹
  --> u1 : Real.arctan (↑5)⁻¹ ≤ ↑A.1 / (↑A.2 * ↑5 ^ n1) + 1 / ↑5 ^ n1
  --> h : Prod.rec (fun t1 b1 => Prod.rec (fun t2 b2 => strict (5 ^ n1) …) B) A = true
  generalize 4 * 2 ^ d2 = n2 at *
  --> n2 : ℕ;  l2 : ↑B.1 / (↑B.2 * ↑239 ^ n2) ≤ Real.arctan (↑239)⁻¹
  --> u2 : Real.arctan (↑239)⁻¹ ≤ ↑B.1 / (↑B.2 * ↑239 ^ n2) + 1 / ↑239 ^ n2
  --> h : Prod.rec (fun t1 b1 => Prod.rec (fun t2 b2 => strict (5 ^ n1) fun p1 => strict (239 ^ n2) …) B) A = true
  obtain ⟨t1, b1⟩ := A
  --> t1 b1 : ℕ;  p1 : 0 < (t1, b1).2;  l1 : ↑(t1, b1).1 / (↑(t1, b1).2 * ↑5 ^ n1) ≤ Real.arctan (↑5)⁻¹
  --> u1 : Real.arctan (↑5)⁻¹ ≤ ↑(t1, b1).1 / (↑(t1, b1).2 * ↑5 ^ n1) + 1 / ↑5 ^ n1
  --> h : Prod.rec … (t1, b1) = true
  obtain ⟨t2, b2⟩ := B
  --> t2 b2 : ℕ;  p2 : 0 < (t2, b2).2;  l2 : ↑(t2, b2).1 / (↑(t2, b2).2 * ↑239 ^ n2) ≤ Real.arctan (↑239)⁻¹
  --> u2 : Real.arctan (↑239)⁻¹ ≤ ↑(t2, b2).1 / (↑(t2, b2).2 * ↑239 ^ n2) + 1 / ↑239 ^ n2
  --> h : Prod.rec (fun t1 b1 => Prod.rec … (t2, b2)) (t1, b1) = true
  simp only [strict_eq, Bool.and_eq_true, Nat.ble_eq, Nat.cast_ofNat] at h p1 p2 l1 l2 u1 u2
  --> p1 : 0 < b1;  l1 : ↑t1 / (↑b1 * 5 ^ n1) ≤ Real.arctan 5⁻¹
  --> u1 : Real.arctan 5⁻¹ ≤ ↑t1 / (↑b1 * 5 ^ n1) + 1 / 5 ^ n1;  p2 : 0 < b2
  --> l2 : ↑t2 / (↑b2 * 239 ^ n2) ≤ Real.arctan 239⁻¹
  --> u2 : Real.arctan 239⁻¹ ≤ ↑t2 / (↑b2 * 239 ^ n2) + 1 / 239 ^ n2
  --> h : (32 * 2 ^ e ≤ 5 ^ n1 ∧ 32 * 2 ^ e ≤ 239 ^ n2) ∧ (16 * t1 * (b2 * 239 ^ n2 * b) - (4 * t2 * b + a * (b2 * 239 ^ n2)) * (b1 * 5 ^ n1) + ((4 * t2 * b + a * (b2 * 239 ^ n2)) * (b1 * 5 ^ n1) - 16 * t1 * (b2 * 239 ^ n2 * b))) * (2 * 2 ^ e) ≤ b1 * 5 ^ n1 * (b2 * 239 ^ n2 * b)
  obtain ⟨⟨h1, h2⟩, h3⟩ := h
  --> h3 : (16 * t1 * (b2 * 239 ^ n2 * b) - (4 * t2 * b + a * (b2 * 239 ^ n2)) * (b1 * 5 ^ n1) + ((4 * t2 * b + a * (b2 * 239 ^ n2)) * (b1 * 5 ^ n1) - 16 * t1 * (b2 * 239 ^ n2 * b))) * (2 * 2 ^ e) ≤ b1 * 5 ^ n1 * (b2 * 239 ^ n2 * b)
  --> h1 : 32 * 2 ^ e ≤ 5 ^ n1;  h2 : 32 * 2 ^ e ≤ 239 ^ n2
  have k1 : (1 : ℝ) / 5 ^ n1 ≤ 1 / 32 * (1 / 2 ^ e) := by
    rw [one_div_mul_one_div]; /-> ⊢ 1 / 5 ^ n1 ≤ 1 / (32 * 2 ^ e) -/ exact one_div_le_one_div_of_le (by positivity) (by exact_mod_cast h1)
  have k2 : (1 : ℝ) / 239 ^ n2 ≤ 1 / 32 * (1 / 2 ^ e) := by
    rw [one_div_mul_one_div]; /-> ⊢ 1 / 239 ^ n2 ≤ 1 / (32 * 2 ^ e) -/ exact one_div_le_one_div_of_le (by positivity) (by exact_mod_cast h2)
  have key : ∀ u v w : ℕ, 0 < w → (u - v + (v - u)) * (2 * 2 ^ e) ≤ w → |((u : ℝ) - v) / w| ≤ 1 / 2 * (1 / 2 ^ e) := by
    intro u v w hw h
    --> u v w : ℕ;  hw : 0 < w;  h : (u - v + (v - u)) * (2 * 2 ^ e) ≤ w
    have : |(u : ℝ) - v| = (u - v + (v - u) : ℕ) := by
      rcases le_total u v with h | h
      --> h : u ≤ v
      · rw [abs_of_nonpos (by simpa using h)]; /-> ⊢ -(↑u - ↑v) = ↑(u - v + (v - u)) -/ simp [h]
      --> h : v ≤ u
      · rw [abs_of_nonneg (by simpa using h)]; /-> ⊢ ↑u - ↑v = ↑(u - v + (v - u)) -/ simp [h]
    rw [abs_div, this, Nat.abs_cast, one_div_mul_one_div, div_le_div_iff₀ (by positivity) (by positivity), one_mul]
    --> ⊢ ↑(u - v + (v - u)) * (2 * 2 ^ e) ≤ ↑w
    exact_mod_cast h
  have k3 : |16 * (t1 / (b1 * (5 : ℝ) ^ n1)) - 4 * (t2 / (b2 * (239 : ℝ) ^ n2)) - a / b| ≤ 1 / 2 * (1 / 2 ^ e) :=
    le_of_eq_of_le (by congr 1; push_cast; field_simp; ring) (key _ _ _ (by positivity) h3)
  have := Real.four_mul_arctan_inv_5_sub_arctan_inv_239
  --> this : 4 * Real.arctan 5⁻¹ - Real.arctan 239⁻¹ = Real.pi / 4
  have : (0 : ℝ) < 1 / 2 ^ e := by positivity
  rw [abs_le] at k3 ⊢
  --> k3 : -(1 / 2 * (1 / 2 ^ e)) ≤ … ∧ 16 * (↑t1 / (↑b1 * 5 ^ n1)) - 4 * (↑t2 / (↑b2 * 239 ^ n2)) - ↑a / ↑b ≤ 1 / 2 * (1 / 2 ^ e)
  --> ⊢ -(1 / 2 ^ e) ≤ Real.pi - ↑a / ↑b ∧ Real.pi - ↑a / ↑b ≤ 1 / 2 ^ e
  constructor <;> linarith [k3.1, k3.2]

lemma sci (m e : ℕ) : (OfScientific.ofScientific m true e : ℝ) = m / 10 ^ e := by
  rw [← Rat.cast_ofScientific, show (OfScientific.ofScientific m true e : ℚ) = _ from Rat.ofScientific_true_def,
    Rat.mkRat_eq_div]
  push_cast; rfl

end LLL

/-! ## Long numbers as sums of slices, and Toom–Cook multiplication -/
noncomputable section
namespace LLL
open Finset

/-- The partial sums of the slices `a` approach `v` like `M X^j`, up to order `n`. -/
def Sliced (X : ℝ) (n : ℕ) (a : ℕ → ℝ) (v M : ℝ) : Prop := ∀ j ≤ n, |v - ∑ i ∈ range j, a i| ≤ M * X ^ j

section
variable {X v u M M' : ℝ} {n : ℕ} {a b : ℕ → ℝ}

lemma Sliced.size (h : Sliced X n a v M) : |v| ≤ M := by simpa using h 0 (Nat.zero_le _)

lemma Sliced.mono (h : Sliced X n a v M) (hX : 0 < X) (hM : M ≤ M') : Sliced X n a v M' :=
  fun j hj => (h j hj).trans (by gcongr)

lemma sliced_self (hX : 0 < X) (h1 : X ≤ 1) (a : ℕ → ℝ) :
    Sliced X n a (∑ j ∈ range n, a j) (∑ j ∈ range n, |a j| * (1 / X ^ j)) := fun j hj => by
  --> ⊢ |∑ j ∈ range n, a j - ∑ i ∈ range j, a i| ≤ (∑ j ∈ range n, |a j| * (1 / X ^ j)) * X ^ j
  rw [← sum_Ico_eq_sub _ hj, sum_mul]
  --> ⊢ |∑ k ∈ Ico j n, a k| ≤ ∑ i ∈ range n, |a i| * (1 / X ^ i) * X ^ j
  refine (abs_sum_le_sum_abs _ _).trans (le_trans (sum_le_sum fun i hi => ?_)
    (sum_le_sum_of_subset_of_nonneg (fun i hi => mem_range.2 (mem_Ico.1 hi).2) fun _ _ _ => by positivity))
  --> i : ℕ;  hi : i ∈ Ico j n  ⊢ |a i| ≤ |a i| * (1 / X ^ i) * X ^ j
  rw [mul_one_div, div_mul_eq_mul_div, le_div_iff₀ (by positivity)]
  --> ⊢ |a i| * X ^ i ≤ |a i| * X ^ j
  exact mul_le_mul_of_nonneg_left (pow_le_pow_of_le_one hX.le h1 (mem_Ico.1 hi).1) (abs_nonneg _)

lemma Sliced.add (h : Sliced X n a v M) (k : Sliced X n b u M') :
    Sliced X n (fun j => a j + b j) (v + u) (M + M') := fun j hj => by
  --> ⊢ |v + u - ∑ i ∈ range j, (fun j => a j + b j) i| ≤ (M + M') * X ^ j
  have h := abs_le.1 (h j hj); have k := abs_le.1 (k j hj)
  --> h : -(M * X ^ j) ≤ v - ∑ i ∈ range j, a i ∧ v - ∑ i ∈ range j, a i ≤ M * X ^ j
  --> k : -(M' * X ^ j) ≤ u - ∑ i ∈ range j, b i ∧ u - ∑ i ∈ range j, b i ≤ M' * X ^ j
  rw [sum_add_distrib, abs_le]; /-> ⊢ -((M + M') * X ^ j) ≤ v + u - (∑ x ∈ range j, a x + ∑ x ∈ range j, b x) ∧ v + u - (∑ x ∈ range j, a x + ∑ x ∈ range j, b x) ≤ (M + M') * X ^ j -/ constructor <;> linarith [h.1, h.2, k.1, k.2]

lemma Sliced.sub (h : Sliced X n a v M) (k : Sliced X n b u M') :
    Sliced X n (fun j => a j - b j) (v - u) (M + M') := fun j hj => by
  --> ⊢ |v - u - ∑ i ∈ range j, (fun j => a j - b j) i| ≤ (M + M') * X ^ j
  have h := abs_le.1 (h j hj); have k := abs_le.1 (k j hj)
  --> h : -(M * X ^ j) ≤ v - ∑ i ∈ range j, a i ∧ v - ∑ i ∈ range j, a i ≤ M * X ^ j
  --> k : -(M' * X ^ j) ≤ u - ∑ i ∈ range j, b i ∧ u - ∑ i ∈ range j, b i ≤ M' * X ^ j
  rw [sum_sub_distrib, abs_le]; /-> ⊢ -((M + M') * X ^ j) ≤ v - u - (∑ x ∈ range j, a x - ∑ x ∈ range j, b x) ∧ v - u - (∑ x ∈ range j, a x - ∑ x ∈ range j, b x) ≤ (M + M') * X ^ j -/ constructor <;> linarith [h.1, h.2, k.1, k.2]

lemma Sliced.smul (h : Sliced X n a v M) {t : ℝ} (ht : 0 ≤ t) :
    Sliced X n (fun j => t * a j) (t * v) (t * M) := fun j hj => by
  --> ⊢ |t * v - ∑ i ∈ range j, (fun j => t * a j) i| ≤ t * M * X ^ j
  rw [← mul_sum, ← mul_sub, abs_mul, abs_of_nonneg ht, mul_assoc]
  --> ⊢ t * |v - ∑ i ∈ range j, a i| ≤ t * (M * X ^ j)
  exact mul_le_mul_of_nonneg_left (h j hj) ht

lemma Sliced.sum {m : ℕ} {a : ℕ → ℕ → ℝ} {v : ℕ → ℝ} (h : ∀ k, Sliced X n (a k) (v k) M) :
    Sliced X n (fun j => ∑ k ∈ range m, a k j) (∑ k ∈ range m, v k) (m * M) := fun j hj => by
  --> ⊢ |∑ k ∈ range m, v k - ∑ i ∈ range j, (fun j => ∑ k ∈ range m, a k j) i| ≤ ↑m * M * X ^ j
  rw [sum_comm, ← sum_sub_distrib]
  --> ⊢ |∑ x ∈ range m, (v x - ∑ x_1 ∈ range j, a x x_1)| ≤ ↑m * M * X ^ j
  exact (abs_sum_le_sum_abs _ _).trans ((sum_le_sum fun k _ => h k j hj).trans (by simp [mul_assoc]))

lemma Sliced.mul (hX : 0 < X) (h1 : X ≤ 1) (h : Sliced X n a v M) (k : Sliced X n b u M') :
    Sliced X n (conv a b) (v * u) ((2 * n + 1) * M * M') := fun j hj => by
  --> ⊢ |v * u - ∑ i ∈ range j, conv a b i| ≤ (2 * ↑n + 1) * M * M' * X ^ j
  have hM := (abs_nonneg _).trans h.size
  --> hM : 0 ≤ M
  have hM' := (abs_nonneg _).trans k.size
  --> hM' : 0 ≤ M'
  have e : v * u - ∑ i ∈ range j, conv a b i
      = (v - ∑ i ∈ range j, a i) * u + ∑ i ∈ range j, a i * (u - ∑ l ∈ range (j - i), b l) := by
    simp only [conv, sum_range_diag_flip j fun i l => a i * b l, mul_sub, sub_mul, sum_sub_distrib, sum_mul, mul_sum]
    --> ⊢ v * u - ∑ m ∈ range j, ∑ k ∈ range (j - m), a m * b k = v * u - ∑ i ∈ range j, a i * u + (∑ i ∈ range j, a i * u - ∑ x ∈ range j, ∑ i ∈ range (j - x), a x * b i)
    ring
  have t : ∀ i ∈ range j, |a i * (u - ∑ l ∈ range (j - i), b l)| ≤ 2 * M * M' * X ^ j := fun i hi => by
    --> i : ℕ;  hi : i ∈ range j  ⊢ |a i * (u - ∑ l ∈ range (j - i), b l)| ≤ 2 * M * M' * X ^ j
    rw [mem_range] at hi
    --> hi : i < j
    have ha : |a i| ≤ 2 * M * X ^ i := by
      have p := abs_le.1 (h i (by omega))
      --> p : -(M * X ^ i) ≤ v - ∑ i ∈ range i, a i ∧ v - ∑ i ∈ range i, a i ≤ M * X ^ i
      have q := abs_le.1 ((h (i + 1) (by omega)).trans
        (mul_le_mul_of_nonneg_left (pow_le_pow_of_le_one hX.le h1 (Nat.le_succ i)) hM))
      --> q : -(M * X ^ i) ≤ v - ∑ i ∈ range (i + 1), a i ∧ v - ∑ i ∈ range (i + 1), a i ≤ M * X ^ i
      rw [sum_range_succ] at q
      --> q : -(M * X ^ i) ≤ v - (∑ x ∈ range i, a x + a i) ∧ v - (∑ x ∈ range i, a x + a i) ≤ M * X ^ i
      rw [abs_le]; /-> ⊢ -(2 * M * X ^ i) ≤ a i ∧ a i ≤ 2 * M * X ^ i -/ constructor <;> linarith [p.1, p.2, q.1, q.2]
    rw [abs_mul, ← pow_mul_pow_sub X hi.le]
    --> ⊢ |a i| * |u - ∑ l ∈ range (j - i), b l| ≤ 2 * M * M' * (X ^ i * X ^ (j - i))
    exact (mul_le_mul ha (k _ (by omega)) (abs_nonneg _) (by positivity)).trans_eq (by ring)
  have t2 := (abs_sum_le_sum_abs _ _).trans (sum_le_sum t)
  --> t2 : |∑ i ∈ range j, a i * (u - ∑ l ∈ range (j - i), b l)| ≤ ∑ i ∈ range j, 2 * M * M' * X ^ j
  rw [sum_const, card_range, nsmul_eq_mul] at t2
  --> t2 : |∑ i ∈ range j, a i * (u - ∑ l ∈ range (j - i), b l)| ≤ ↑j * (2 * M * M' * X ^ j)
  have t3 := mul_le_mul (h j hj) k.size (abs_nonneg _) (by positivity)
  --> t3 : |v - ∑ i ∈ range j, a i| * |u| ≤ M * X ^ j * M'
  have t4 : (j : ℝ) * (2 * M * M' * X ^ j) ≤ n * (2 * M * M' * X ^ j) := by gcongr
  rw [e]; refine (abs_add_le _ _).trans ?_
  --> ⊢ |(v - ∑ i ∈ range j, a i) * u| + |∑ i ∈ range j, a i * (u - ∑ l ∈ range (j - i), b l)| ≤ (2 * ↑n + 1) * M * M' * X ^ j
  rw [abs_mul]; /-> ⊢ |v - ∑ i ∈ range j, a i| * |u| + … ≤ (2 * ↑n + 1) * M * M' * X ^ j -/ linarith

lemma Sliced.bound (h : Sliced X n a v M) {j} (hj : j ≤ n) : |v| ≤ |∑ i ∈ range j, a i| + M * X ^ j := by
  linarith [h j hj, abs_sub_abs_le_abs_sub v (∑ i ∈ range j, a i)]
end

lemma sum_window (f : ℕ → ℝ) {d c n : ℕ} (h : c ≤ n - d) :
    ∑ j ∈ range n, (if d ≤ j ∧ j < d + c then f (j - d) else 0) = ∑ j ∈ range c, f j := by
  rw [← sum_filter, show (range n).filter (fun j => d ≤ j ∧ j < d + c) = Ico d (d + c) by ext; simp; /-> ⊢ d ≤ a✝ → a✝ < d + c → a✝ < n -/ omega,
    sum_Ico_eq_sum_range]
  --> ⊢ ∑ k ∈ range (d + c - d), f (d + k - d) = ∑ j ∈ range c, f j
  simp

lemma conv_window (A B : ℕ → ℝ) (l1 h1 l2 h2 j : ℕ) :
    ∑ i ∈ range (min h1 (j + 1 - l2) - max l1 (j + 1 - h2)),
      A (max l1 (j + 1 - h2) + i) * B (j - (max l1 (j + 1 - h2) + i))
    = conv (fun i => if l1 ≤ i ∧ i < h1 then A i else 0) (fun i => if l2 ≤ i ∧ i < h2 then B i else 0) j := by
  simp only [conv, ite_zero_mul_ite_zero]
  --> ⊢ … = ∑ x ∈ range (j + 1), if (l1 ≤ x ∧ x < h1) ∧ l2 ≤ j - x ∧ j - x < h2 then A x * B (j - x) else 0
  rw [← sum_filter, ← sum_Ico_eq_sum_range (fun i => A i * B (j - i))]
  --> ⊢ ∑ k ∈ Ico (max l1 (j + 1 - h2)) (min h1 (j + 1 - l2)), A k * B (j - k) = ∑ a ∈ range (j + 1) with (l1 ≤ a ∧ a < h1) ∧ l2 ≤ j - a ∧ j - a < h2, A a * B (j - a)
  congr 1; ext; simp only [mem_Ico, mem_filter, mem_range]; /-> ⊢ max l1 (j + 1 - h2) ≤ a✝ ∧ a✝ < min h1 (j + 1 - l2) ↔ a✝ < j + 1 ∧ (l1 ≤ a✝ ∧ a✝ < h1) ∧ l2 ≤ j - a✝ ∧ j - a✝ < h2 -/ omega

lemma conv_comm (a b : ℕ → ℝ) (l) : conv a b l = conv b a l := by
  rw [conv, ← sum_range_reflect]
  refine sum_congr rfl fun i hi => ?_
  rw [Nat.add_sub_cancel, Nat.sub_sub_self (mem_range_succ_iff.1 hi), mul_comm]

lemma sum_half (f : ℕ → ℕ → ℝ) (hf : ∀ a b, f a b = f b a) (m : ℕ) :
    ∑ b ∈ range (m / 2 + 1), (if 2 * b = m then 1 else 2) * f b (m - b) = ∑ b ∈ range (m + 1), f b (m - b) := by
  have h := sum_range_reflect (fun b => if 2 * b < m then f b (m - b) else 0) (m + 1)
  --> h : (∑ j ∈ range (m + 1), if 2 * (m + 1 - 1 - j) < m then f (m + 1 - 1 - j) (m - (m + 1 - 1 - j)) else 0) = ∑ j ∈ range (m + 1), if 2 * j < m then f j (m - j) else 0
  trans ∑ b ∈ range (m + 1), ((if 2 * b ≤ m then f b (m - b) else 0) + if 2 * b < m then f b (m - b) else 0)
  --> ⊢ … = ∑ b ∈ range (m + 1), ((if 2 * b ≤ m then f b (m - b) else 0) + if 2 * b < m then f b (m - b) else 0)
  · rw [sum_cut (m := m + 1) (n := m / 2 + 1) (by omega) fun i _ _ => by rw [if_neg, if_neg] <;> first | omega | simp]
    --> ⊢ … = ∑ i ∈ range (m / 2 + 1), ((if 2 * i ≤ m then f i (m - i) else 0) + if 2 * i < m then f i (m - i) else 0)
    refine sum_congr rfl fun b hb => ?_
    --> b : ℕ;  hb : b ∈ range (m / 2 + 1)
    --> ⊢ … = (if 2 * b ≤ m then f b (m - b) else 0) + if 2 * b < m then f b (m - b) else 0
    rw [mem_range] at hb
    --> hb : b < m / 2 + 1
    split_ifs <;> first | omega | ring
  --> ⊢ ∑ b ∈ range (m + 1), ((if 2 * b ≤ m then f b (m - b) else 0) + if 2 * b < m then f b (m - b) else 0) = ∑ b ∈ range (m + 1), f b (m - b)
  · rw [sum_add_distrib, ← h, ← sum_add_distrib]
    --> ⊢ ∑ x ∈ range (m + 1), ((if 2 * x ≤ m then f x (m - x) else 0) + if 2 * (m + 1 - 1 - x) < m then f (m + 1 - 1 - x) (m - (m + 1 - 1 - x)) else 0) = ∑ b ∈ range (m + 1), f b (m - b)
    refine sum_congr rfl fun b hb => ?_
    --> b : ℕ;  hb : b ∈ range (m + 1)
    --> ⊢ ((if 2 * b ≤ m then f b (m - b) else 0) + if 2 * (m + 1 - 1 - b) < m then f (m + 1 - 1 - b) (m - (m + 1 - 1 - b)) else 0) = f b (m - b)
    rw [mem_range_succ_iff] at hb
    --> hb : b ≤ m
    rw [Nat.add_sub_cancel, Nat.sub_sub_self hb, hf (m - b)]
    --> ⊢ ((if 2 * b ≤ m then f b (m - b) else 0) + if 2 * (m - b) < m then f b (m - b) else 0) = f b (m - b)
    split_ifs <;> first | omega | ring

lemma sum_blocks (h n : ℕ) (f : ℕ → ℝ) : ∑ a ∈ range (h * n), f a = ∑ b ∈ range n, ∑ j ∈ range h, f (h * b + j) := by
  induction n with
  | zero => simp
  | succ n ih => rw [Nat.mul_succ, sum_range_add, ih, sum_range_succ]

def ev (h : ℕ) (E : ℕ → ℕ → ℝ) (f : ℕ → ℝ) (x m : ℕ) : ℝ := ∑ i ∈ range h, E x i * f (h * m + i)
def ip (h R : ℕ) (I Q : ℕ → ℕ → ℝ) (l : ℕ) : ℝ :=
  ∑ x ∈ range R, (I (l % h) x * Q x (l / h) + if l < h then 0 else I (l % h + h) x * Q x (l / h - 1))
def ir (h R : ℕ) (I Q : ℕ → ℕ → ℝ) (l : ℕ) : ℝ :=
  ∑ x ∈ range R, (I (l % h + h) x * Q x (l / h) + I (l % h) x * Q x (l / h + 1))
def corr (n : ℕ) (p s : ℕ → ℝ) (k : ℕ) : ℝ := ∑ e ∈ range n, p e * s (k + e)

lemma ev_zero {h n : ℕ} {f : ℕ → ℝ} (hf : ∀ k, h * n ≤ k → f k = 0) (E x m) (hm : n ≤ m) : ev h E f x m = 0 :=
  sum_eq_zero fun i _ => by rw [hf _ (by nlinarith), mul_zero]

section
variable {h R : ℕ} {E E' I : ℕ → ℕ → ℝ} {sc : ℕ → ℝ} {den : ℝ}

lemma toom_core {a : ℕ → ℝ} {P : ℕ → ℕ → Prop} [∀ i j, Decidable (P i j)]
    (H : ∀ i < h, ∀ j < h, ∑ x ∈ range R, a x * sc x * E x i * E' x j = if P i j then den else 0)
    (f g : ℕ → ℝ) (n : ℕ) (m : ℕ → ℕ) :
    ∑ x ∈ range R, a x * (sc x * ∑ b ∈ range n, ev h E' g x b * ev h E f x (m b))
      = den * ∑ b ∈ range n, ∑ j ∈ range h, g (h * b + j) * ∑ i ∈ range h, if P i j then f (h * m b + i) else 0 := by
  simp only [ev, sum_mul_sum]
  --> ⊢ ∑ x ∈ range R, a x * (sc x * ∑ b ∈ range n, ∑ i ∈ range h, ∑ j ∈ range h, E' x i * g (h * b + i) * (E x j * f (h * m b + j))) = …
  simp only [mul_sum]
  --> ⊢ ∑ x ∈ range R, ∑ x_1 ∈ range n, ∑ x_2 ∈ range h, ∑ i ∈ range h, a x * (sc x * (E' x x_2 * g (h * x_1 + x_2) * (E x i * f (h * m x_1 + i)))) = ∑ x ∈ range n, ∑ x_1 ∈ range h, ∑ i ∈ range h, den * (g (h * x + x_1) * if P i x_1 then f (h * m x + i) else 0)
  rw [sum_comm]; refine sum_congr rfl fun b _ => ?_
  --> b : ℕ;  x✝ : b ∈ range n
  --> ⊢ ∑ x ∈ range R, ∑ x_1 ∈ range h, ∑ i ∈ range h, a x * (sc x * (E' x x_1 * g (h * b + x_1) * (E x i * f (h * m b + i)))) = ∑ x ∈ range h, ∑ i ∈ range h, den * (g (h * b + x) * if P i x then f (h * m b + i) else 0)
  rw [sum_comm]; refine sum_congr rfl fun j hj => ?_
  --> j : ℕ;  hj : j ∈ range h
  --> ⊢ ∑ x ∈ range R, ∑ i ∈ range h, a x * (sc x * (E' x j * g (h * b + j) * (E x i * f (h * m b + i)))) = ∑ i ∈ range h, den * (g (h * b + j) * if P i j then f (h * m b + i) else 0)
  rw [sum_comm]; refine sum_congr rfl fun i hi => ?_
  --> i : ℕ;  hi : i ∈ range h  ⊢ ∑ x ∈ range R, … = …
  trans (∑ x ∈ range R, a x * sc x * E x i * E' x j) * (g (h * b + j) * f (h * m b + i))
  --> ⊢ … = (∑ x ∈ range R, a x * sc x * E x i * E' x j) * (g (h * b + j) * f (h * m b + i))
  · rw [sum_mul]; /-> ⊢ … = ∑ i_1 ∈ range R, a i_1 * sc i_1 * E i_1 i * E' i_1 j * (g (h * b + j) * f (h * m b + i)) -/ exact sum_congr rfl fun _ _ => by ring
  --> ⊢ (∑ x ∈ range R, a x * sc x * E x i * E' x j) * (g (h * b + j) * f (h * m b + i)) = …
  · rw [H i (mem_range.1 hi) j (mem_range.1 hj)]; /-> ⊢ (if P i j then den else 0) * (g (h * b + j) * f (h * m b + i)) = … -/ split_ifs <;> ring

lemma pick {P : ℕ → Prop} [DecidablePred P] (F : ℕ → ℝ) (k : ℕ) (C : Prop) [Decidable C]
    (h1 : C → k < h ∧ P k) (h2 : ∀ i < h, P i → C ∧ i = k) :
    ∑ i ∈ range h, (if P i then F i else 0) = if C then F k else 0 := by
  split_ifs with hC
  --> hC : C  ⊢ (∑ i ∈ range h, if P i then F i else 0) = F k
  · rw [sum_eq_single_of_mem k (mem_range.2 (h1 hC).1) fun i hi hne => if_neg fun p => hne (h2 i (mem_range.1 hi) p).2,
      if_pos (h1 hC).2]
  --> hC : ¬C  ⊢ (∑ i ∈ range h, if P i then F i else 0) = 0
  · exact sum_eq_zero fun i hi => if_neg fun p => hC (h2 i (mem_range.1 hi) p).1

lemma toom_conv1 (h0 : 0 < h)
    (H : ∀ c < 2 * h, ∀ i < h, ∀ j < h, ∑ x ∈ range R, I c x * sc x * E x i * E x j = if i + j = c then den else 0)
    (g f : ℕ → ℝ) (l : ℕ) :
    ip h R I (fun x m => sc x * conv (ev h E g x) (ev h E f x) m) l = den * conv g f l := by
  have hc := Nat.mod_lt l h0
  --> hc : l % h < h
  have hl := Nat.div_add_mod l h
  --> hl : h * (l / h) + l % h = l
  have e : ∀ x, (if l < h then 0 else I (l % h + h) x * (sc x * conv (ev h E g x) (ev h E f x) (l / h - 1)))
      = I (l % h + h) x * (sc x * ∑ b ∈ range (l / h), ev h E g x b * ev h E f x (l / h - 1 - b)) := fun x => by
    --> x : ℕ
    --> ⊢ (if l < h then 0 else I (l % h + h) x * (sc x * conv (ev h E g x) (ev h E f x) (l / h - 1))) = I (l % h + h) x * (sc x * ∑ b ∈ range (l / h), ev h E g x b * ev h E f x (l / h - 1 - b))
    split_ifs with hlt
    --> hlt : l < h
    --> ⊢ 0 = I (l % h + h) x * (sc x * ∑ b ∈ range (l / h), ev h E g x b * ev h E f x (l / h - 1 - b))
    · simp [Nat.div_eq_of_lt hlt]
    --> hlt : ¬l < h
    --> ⊢ I (l % h + h) x * (sc x * conv (ev h E g x) (ev h E f x) (l / h - 1)) = I (l % h + h) x * (sc x * ∑ b ∈ range (l / h), ev h E g x b * ev h E f x (l / h - 1 - b))
    · rw [conv, Nat.sub_add_cancel (Nat.div_pos (by omega) h0)]
  simp only [ip, e, sum_add_distrib]
  --> ⊢ ∑ x ∈ range R, I (l % h) x * (sc x * conv (ev h E g x) (ev h E f x) (l / h)) + ∑ x ∈ range R, I (l % h + h) x * (sc x * ∑ b ∈ range (l / h), ev h E g x b * ev h E f x (l / h - 1 - b)) = den * conv g f l
  generalize l % h = c at *
  --> c : ℕ;  hc : c < h;  hl : h * (l / h) + c = l
  --> e : ∀ (x : ℕ), (if l < h then 0 else I (c + h) x * …) = I (c + h) x * …
  --> ⊢ ∑ x ∈ range R, I c x * … + ∑ x ∈ range R, I (c + h) x * … = den * conv g f l
  generalize l / h = m at *
  --> m : ℕ;  hl : h * m + c = l
  --> e : ∀ (x : ℕ), (if l < h then 0 else I (c + h) x * (sc x * conv (ev h E g x) (ev h E f x) (m - 1))) = I (c + h) x * (sc x * ∑ b ∈ range m, ev h E g x b * ev h E f x (m - 1 - b))
  --> ⊢ ∑ x ∈ range R, I c x * (sc x * conv (ev h E g x) (ev h E f x) m) + ∑ x ∈ range R, I (c + h) x * (sc x * ∑ b ∈ range m, ev h E g x b * ev h E f x (m - 1 - b)) = den * conv g f l
  unfold conv
  --> ⊢ ∑ x ∈ range R, I c x * (sc x * ∑ i ∈ range (m + 1), ev h E g x i * ev h E f x (m - i)) + … = den * ∑ i ∈ range (l + 1), g i * f (l - i)
  rw [toom_core (H c (by omega)) f g _ fun b => m - b, toom_core (H (c + h) (by omega)) f g _ fun b => m - 1 - b, ← mul_add]
  --> ⊢ den * ((∑ b ∈ range (m + 1), ∑ j ∈ range h, g (h * b + j) * ∑ i ∈ range h, if i + j = c then f (h * (m - b) + i) else 0) + ∑ b ∈ range m, ∑ j ∈ range h, g (h * b + j) * ∑ i ∈ range h, if i + j = c + h then f (h * (m - 1 - b) + i) else 0) = …
  congr 1
  --> ⊢ ((∑ b ∈ range (m + 1), ∑ j ∈ range h, g (h * b + j) * ∑ i ∈ range h, if i + j = c then f (h * (m - b) + i) else 0) + ∑ b ∈ range m, ∑ j ∈ range h, g (h * b + j) * ∑ i ∈ range h, if i + j = c + h then f (h * (m - 1 - b) + i) else 0) = ∑ i ∈ range (l + 1), g i * f (l - i)
  have p1 := fun b j => pick (h := h) (P := fun i => i + j = c) (fun i => f (h * b + i)) (c - j) (j ≤ c) (by omega) (by omega)
  --> p1 : ∀ (b j : ℕ), (∑ i ∈ range h, if i + j = c then f (h * b + i) else 0) = if j ≤ c then f (h * b + (c - j)) else 0
  rw [show l + 1 = h * m + (c + 1) by omega, sum_range_add _ (h * m), sum_blocks, sum_range_succ, add_right_comm, ← sum_add_distrib]
  simp only [p1]
  --> ⊢ (∑ x ∈ range m, ((∑ x_1 ∈ range h, g (h * x + x_1) * if x_1 ≤ c then f (h * (m - x) + (c - x_1)) else 0) + ∑ j ∈ range h, g (h * x + j) * ∑ i ∈ range h, if i + j = c + h then f (h * (m - 1 - x) + i) else 0) + ∑ x ∈ range h, g (h * m + x) * if x ≤ c then f (h * (m - m) + (c - x)) else 0) = ∑ b ∈ range m, ∑ j ∈ range h, g (h * b + j) * f (l - (h * b + j)) + ∑ x ∈ range (c + 1), g (h * m + x) * f (l - (h * m + x))
  congr 1
  --> ⊢ ∑ x ∈ range m, ((∑ x_1 ∈ range h, g (h * x + x_1) * if x_1 ≤ c then f (h * (m - x) + (c - x_1)) else 0) + ∑ j ∈ range h, g (h * x + j) * ∑ i ∈ range h, if i + j = c + h then f (h * (m - 1 - x) + i) else 0) = ∑ b ∈ range m, ∑ j ∈ range h, g (h * b + j) * f (l - (h * b + j))
  · refine sum_congr rfl fun b hb => ?_
    --> b : ℕ;  hb : b ∈ range m
    --> ⊢ ((∑ x ∈ range h, g (h * b + x) * if x ≤ c then f (h * (m - b) + (c - x)) else 0) + ∑ j ∈ range h, g (h * b + j) * ∑ i ∈ range h, if i + j = c + h then f (h * (m - 1 - b) + i) else 0) = …
    rw [← sum_add_distrib]
    --> ⊢ ∑ x ∈ range h, ((g (h * b + x) * …) + g (h * b + x) * ∑ i ∈ range h, if i + x = c + h then f (h * (m - 1 - b) + i) else 0) = …
    refine sum_congr rfl fun j hj => ?_
    --> j : ℕ;  hj : j ∈ range h
    --> ⊢ ((g (h * b + j) * if j ≤ c then f (h * (m - b) + (c - j)) else 0) + g (h * b + j) * ∑ i ∈ range h, if i + j = c + h then f (h * (m - 1 - b) + i) else 0) = g (h * b + j) * f (l - (h * b + j))
    rw [mem_range] at hb hj
    --> hb : b < m;  hj : j < h
    obtain ⟨d, rfl⟩ := Nat.exists_eq_add_of_lt hb
    --> d : ℕ;  hl : h * (b + d + 1) + c = l
    --> e : ∀ (x : ℕ), (if l < h then 0 else I (c + h) x * (sc x * conv (ev h E g x) (ev h E f x) (b + d + 1 - 1))) = I (c + h) x * (sc x * ∑ b_1 ∈ range (b + d + 1), ev h E g x b_1 * ev h E f x (b + d + 1 - 1 - b_1))
    --> hb : b < b + d + 1
    --> ⊢ ((g (h * b + j) * if j ≤ c then f (h * (b + d + 1 - b) + (c - j)) else 0) + g (h * b + j) * ∑ i ∈ range h, if i + j = c + h then f (h * (b + d + 1 - 1 - b) + i) else 0) = g (h * b + j) * f (l - (h * b + j))
    rw [pick (fun i => f (h * (b + d + 1 - 1 - b) + i)) (c + h - j) (¬j ≤ c) (by omega) (by omega), ← mul_add,
      show b + d + 1 - b = d + 1 by omega, show b + d + 1 - 1 - b = d by omega]
    --> ⊢ g (h * b + j) * ((if j ≤ c then f (h * (d + 1) + (c - j)) else 0) + if ¬j ≤ c then f (h * d + (c + h - j)) else 0) = g (h * b + j) * f (l - (h * b + j))
    simp only [Nat.mul_add] at hl ⊢
    --> hl : h * b + h * d + h * 1 + c = l
    --> ⊢ g (h * b + j) * ((if j ≤ c then f (h * d + h * 1 + (c - j)) else 0) + …) = g (h * b + j) * f (l - (h * b + j))
    split_ifs <;> simp only [add_zero, zero_add] <;> congr 2 <;> omega
  --> ⊢ (∑ x ∈ range h, …) = …
  · rw [sum_cut (n := c + 1) hc fun j _ _ => by rw [if_neg (by omega), mul_zero]]
    --> ⊢ (∑ i ∈ range (c + 1), g (h * m + i) * if i ≤ c then f (h * (m - m) + (c - i)) else 0) = …
    refine sum_congr rfl fun j hj => ?_
    --> j : ℕ;  hj : j ∈ range (c + 1)
    --> ⊢ (g (h * m + j) * if j ≤ c then f (h * (m - m) + (c - j)) else 0) = g (h * m + j) * f (l - (h * m + j))
    rw [mem_range] at hj
    --> hj : j < c + 1
    rw [if_pos (by omega), Nat.sub_self]; congr 2; /-> ⊢ h * 0 + (c - j) = l - (h * m + j) -/ omega

lemma toom_corr1 (h0 : 0 < h)
    (H : ∀ c < 2 * h, ∀ i < h, ∀ j < h, ∑ x ∈ range R, I c x * sc x * E x i * E' x j = if i + h = c + j then den else 0)
    (g f : ℕ → ℝ) (n l : ℕ) :
    ir h R I (fun x m => sc x * corr n (ev h E' g x) (ev h E f x) m) l = den * corr (h * n) g f l := by
  have hc := Nat.mod_lt l h0
  --> hc : l % h < h
  have hl := Nat.div_add_mod l h
  --> hl : h * (l / h) + l % h = l
  simp only [ir, sum_add_distrib, corr]
  --> ⊢ ∑ x ∈ range R, I (l % h + h) x * (sc x * ∑ e ∈ range n, ev h E' g x e * ev h E f x (l / h + e)) + ∑ x ∈ range R, I (l % h) x * (sc x * ∑ e ∈ range n, ev h E' g x e * ev h E f x (l / h + 1 + e)) = den * ∑ e ∈ range (h * n), g e * f (l + e)
  generalize l % h = c at *
  --> c : ℕ;  hc : c < h;  hl : h * (l / h) + c = l
  --> ⊢ ∑ x ∈ range R, I (c + h) x * … + ∑ x ∈ range R, I c x * … = …
  generalize l / h = m at *
  --> m : ℕ;  hl : h * m + c = l
  --> ⊢ ∑ x ∈ range R, I (c + h) x * (sc x * ∑ e ∈ range n, ev h E' g x e * ev h E f x (m + e)) + ∑ x ∈ range R, I c x * (sc x * ∑ e ∈ range n, ev h E' g x e * ev h E f x (m + 1 + e)) = …
  rw [toom_core (H c (by omega)) f g _ fun b => m + 1 + b, toom_core (H (c + h) (by omega)) f g _ fun b => m + b, ← mul_add,
    sum_blocks, ← sum_add_distrib]
  --> ⊢ den * ∑ x ∈ range n, ((∑ j ∈ range h, g (h * x + j) * ∑ i ∈ range h, if i + h = c + h + j then f (h * (m + x) + i) else 0) + ∑ j ∈ range h, g (h * x + j) * ∑ i ∈ range h, if i + h = c + j then f (h * (m + 1 + x) + i) else 0) = den * ∑ b ∈ range n, ∑ j ∈ range h, g (h * b + j) * f (l + (h * b + j))
  congr 1
  --> ⊢ ∑ x ∈ range n, ((∑ j ∈ range h, g (h * x + j) * ∑ i ∈ range h, if i + h = c + h + j then f (h * (m + x) + i) else 0) + ∑ j ∈ range h, g (h * x + j) * ∑ i ∈ range h, if i + h = c + j then f (h * (m + 1 + x) + i) else 0) = ∑ b ∈ range n, ∑ j ∈ range h, g (h * b + j) * f (l + (h * b + j))
  refine sum_congr rfl fun b _ => ?_
  --> b : ℕ;  x✝ : b ∈ range n
  --> ⊢ ((∑ j ∈ range h, g (h * b + j) * ∑ i ∈ range h, if i + h = c + h + j then f (h * (m + b) + i) else 0) + ∑ j ∈ range h, g (h * b + j) * ∑ i ∈ range h, if i + h = c + j then f (h * (m + 1 + b) + i) else 0) = …
  rw [← sum_add_distrib]
  --> ⊢ ∑ x ∈ range h, ((g (h * b + x) * ∑ i ∈ range h, if i + h = c + h + x then f (h * (m + b) + i) else 0) + g (h * b + x) * ∑ i ∈ range h, if i + h = c + x then f (h * (m + 1 + b) + i) else 0) = …
  refine sum_congr rfl fun j hj => ?_
  --> j : ℕ;  hj : j ∈ range h
  --> ⊢ ((g (h * b + j) * ∑ i ∈ range h, if i + h = c + h + j then f (h * (m + b) + i) else 0) + g (h * b + j) * ∑ i ∈ range h, if i + h = c + j then f (h * (m + 1 + b) + i) else 0) = g (h * b + j) * f (l + (h * b + j))
  rw [mem_range] at hj
  --> hj : j < h
  rw [pick (fun i => f (h * (m + b) + i)) (c + j) (c + j < h) (by omega) (by omega),
    pick (fun i => f (h * (m + 1 + b) + i)) (c + j - h) (¬c + j < h) (by omega) (by omega), ← mul_add]
  --> ⊢ g (h * b + j) * ((if c + j < h then f (h * (m + b) + (c + j)) else 0) + if ¬c + j < h then f (h * (m + 1 + b) + (c + j - h)) else 0) = g (h * b + j) * f (l + (h * b + j))
  simp only [Nat.mul_add]
  --> ⊢ g (h * b + j) * ((if c + j < h then f (h * m + h * b + (c + j)) else 0) + if ¬c + j < h then f (h * m + h * 1 + h * b + (c + j - h)) else 0) = g (h * b + j) * f (l + (h * b + j))
  split_ifs <;> simp only [add_zero, zero_add] <;> congr 2 <;> omega

lemma toom_conv (h0 : 0 < h)
    (H : ∀ c < 2 * h, ∀ i < h, ∀ j < h, ∑ x ∈ range R, I c x * sc x * E x i * E x j = if i + j = c then den else 0)
    (g f : ℕ → ℕ → ℝ) (k : ℕ) (t : ℝ) {Q : ℕ → ℕ → ℝ} {l : ℕ}
    (hQ : ∀ x < R, ∀ m ≤ l / h, Q x m = sc x * (t * ∑ i ∈ range k, conv (ev h E (g i) x) (ev h E (f i) x) m)) :
    ip h R I Q l = t * (den * ∑ i ∈ range k, conv (g i) (f i) l) := by
  rw [mul_sum]
  --> ⊢ ip h R I Q l = t * ∑ i ∈ range k, den * conv (g i) (f i) l
  simp only [← toom_conv1 h0 H, ip]
  --> ⊢ ∑ x ∈ range R, (I (l % h) x * Q x (l / h) + if l < h then 0 else I (l % h + h) x * Q x (l / h - 1)) = t * ∑ x ∈ range k, ∑ x_1 ∈ range R, (I (l % h) x_1 * (sc x_1 * conv (ev h E (g x) x_1) (ev h E (f x) x_1) (l / h)) + if l < h then 0 else I (l % h + h) x_1 * (sc x_1 * conv (ev h E (g x) x_1) (ev h E (f x) x_1) (l / h - 1)))
  rw [sum_comm, mul_sum]
  --> ⊢ … = ∑ i ∈ range R, t * ∑ x ∈ range k, (I (l % h) i * (sc i * conv (ev h E (g x) i) (ev h E (f x) i) (l / h)) + if l < h then 0 else I (l % h + h) i * (sc i * conv (ev h E (g x) i) (ev h E (f x) i) (l / h - 1)))
  refine sum_congr rfl fun x hx => ?_
  --> x : ℕ;  hx : x ∈ range R
  --> ⊢ … = t * ∑ x_1 ∈ range k, (I (l % h) x * (sc x * conv (ev h E (g x_1) x) (ev h E (f x_1) x) (l / h)) + if l < h then 0 else I (l % h + h) x * (sc x * conv (ev h E (g x_1) x) (ev h E (f x_1) x) (l / h - 1)))
  rw [hQ x (mem_range.1 hx) _ le_rfl, hQ x (mem_range.1 hx) _ (Nat.sub_le _ _)]
  --> ⊢ (I (l % h) x * (sc x * (t * ∑ i ∈ range k, conv (ev h E (g i) x) (ev h E (f i) x) (l / h))) + if l < h then 0 else I (l % h + h) x * (sc x * (t * ∑ i ∈ range k, conv (ev h E (g i) x) (ev h E (f i) x) (l / h - 1)))) = …
  split_ifs <;> simp only [add_zero, mul_sum, ← sum_add_distrib] <;> exact sum_congr rfl fun _ _ => by ring

lemma toom_corr (h0 : 0 < h)
    (H : ∀ c < 2 * h, ∀ i < h, ∀ j < h, ∑ x ∈ range R, I c x * sc x * E x i * E' x j = if i + h = c + j then den else 0)
    (g f : ℕ → ℕ → ℝ) (k n : ℕ) (t : ℝ) {Q : ℕ → ℕ → ℝ} (l : ℕ)
    (hQ : ∀ x < R, ∀ m, Q x m = sc x * (t * ∑ i ∈ range k, corr n (ev h E' (g i) x) (ev h E (f i) x) m)) :
    ir h R I Q l = t * (den * ∑ i ∈ range k, corr (h * n) (g i) (f i) l) := by
  rw [mul_sum]
  --> ⊢ ir h R I Q l = t * ∑ i ∈ range k, den * corr (h * n) (g i) (f i) l
  simp only [← toom_corr1 h0 H, ir]
  --> ⊢ ∑ x ∈ range R, (I (l % h + h) x * Q x (l / h) + I (l % h) x * Q x (l / h + 1)) = t * ∑ x ∈ range k, ∑ x_1 ∈ range R, (I (l % h + h) x_1 * (sc x_1 * corr n (ev h E' (g x) x_1) (ev h E (f x) x_1) (l / h)) + I (l % h) x_1 * (sc x_1 * corr n (ev h E' (g x) x_1) (ev h E (f x) x_1) (l / h + 1)))
  rw [sum_comm, mul_sum]
  --> ⊢ … = ∑ i ∈ range R, t * ∑ x ∈ range k, (I (l % h + h) i * (sc i * corr n (ev h E' (g x) i) (ev h E (f x) i) (l / h)) + I (l % h) i * (sc i * corr n (ev h E' (g x) i) (ev h E (f x) i) (l / h + 1)))
  refine sum_congr rfl fun x hx => ?_
  --> x : ℕ;  hx : x ∈ range R
  --> ⊢ I (l % h + h) x * Q x (l / h) + I (l % h) x * Q x (l / h + 1) = t * ∑ x_1 ∈ range k, (I (l % h + h) x * (sc x * corr n (ev h E' (g x_1) x) (ev h E (f x_1) x) (l / h)) + I (l % h) x * (sc x * corr n (ev h E' (g x_1) x) (ev h E (f x_1) x) (l / h + 1)))
  simp only [hQ x (mem_range.1 hx), mul_sum, ← sum_add_distrib]; /-> ⊢ ∑ x_1 ∈ range k, (I (l % h + h) x * (sc x * (t * …)) + I (l % h) x * (sc x * (t * …))) = ∑ i ∈ range k, t * (I (l % h + h) x * (sc x * corr n (ev h E' (g i) x) (ev h E (f i) x) (l / h)) + I (l % h) x * (sc x * corr n (ev h E' (g i) x) (ev h E (f i) x) (l / h + 1))) -/ exact sum_congr rfl fun _ _ => by ring
end

end LLL
end

/-! ## The two bounds, in terms of the sums of the trial state of numerics.py -/
namespace LLL
open Numerics Finset

lemma kappa_eq : kappa = kap := congrArg (· / (4 * Real.pi)) (by norm_num [coupling])

lemma halving_pos (c) : 0 < halving c := by unfold halving; /-> ⊢ 0 < if c = 2 then 2 else 1 -/ split_ifs <;> norm_num

lemma om_succ (c k) : om c (k + 1) = om c k * growth c k := by rw [om]; /-> ⊢ (if k + 1 = 0 then ↑(first c).factorial / halving c ^ first c else om c (k + 1 - 1) * growth c (k + 1 - 1)) = om c k * growth c k -/ simp

lemma om_eq (c k) : om c k = (SS * k + «first» c).factorial * RHO ^ k / halving c ^ (SS * k + «first» c) := by
  have := halving_pos c
  --> this : 0 < halving c
  have f : ∀ n s : ℕ, ((n + s).factorial : ℝ) = n.factorial * ∏ i ∈ range s, ((n + 1 + i : ℕ) : ℝ) := fun n s => by
    --> n s : ℕ  ⊢ ↑(n + s).factorial = ↑n.factorial * ∏ i ∈ range s, ↑(n + 1 + i)
    induction s with
    --> ⊢ ↑(n + 0).factorial = ↑n.factorial * ∏ i ∈ range 0, ↑(n + 1 + i)
    | zero => simp
    --> ih : ↑(n + s).factorial = ↑n.factorial * ∏ i ∈ range s, ↑(n + 1 + i)
    --> ⊢ ↑(n + (s + 1)).factorial = ↑n.factorial * ∏ i ∈ range (s + 1), ↑(n + 1 + i)
    | succ s ih => rw [← add_assoc, Nat.factorial_succ, Nat.cast_mul, ih, prod_range_succ]; push_cast; /-> ⊢ (↑n + ↑s + 1) * (↑n.factorial * ∏ x ∈ range s, (↑n + 1 + ↑x)) = ↑n.factorial * ((∏ x ∈ range s, (↑n + 1 + ↑x)) * (↑n + 1 + ↑s)) -/ ring
  induction k with
  --> ⊢ om c 0 = ↑(SS * 0 + first c).factorial * RHO ^ 0 / halving c ^ (SS * 0 + first c)
  | zero => rw [om]; /-> ⊢ (if 0 = 0 then ↑(first c).factorial / halving c ^ first c else om c (0 - 1) * growth c (0 - 1)) = … -/ simp
  | succ k ih =>
    --> ih : om c k = ↑(SS * k + first c).factorial * RHO ^ k / halving c ^ (SS * k + first c)
    --> ⊢ om c (k + 1) = ↑(SS * (k + 1) + first c).factorial * RHO ^ (k + 1) / halving c ^ (SS * (k + 1) + first c)
    rw [om_succ, ih, growth, show SS * (k + 1) + «first» c = SS * k + «first» c + SS by ring, f _ SS]
    --> ⊢ ↑(SS * k + first c).factorial * RHO ^ k / halving c ^ (SS * k + first c) * ((∏ i ∈ range SS, ↑(SS * k + first c + 1 + i)) * RHO / halving c ^ SS) = (↑(SS * k + first c).factorial * ∏ i ∈ range SS, ↑(SS * k + first c + 1 + i)) * RHO ^ (k + 1) / halving c ^ (SS * k + first c + SS)
    field_simp; /-> ⊢ RHO ^ k * RHO * halving c ^ (SS * k + first c + SS) = halving c ^ (SS * k + first c) * halving c ^ SS * RHO ^ (k + 1) -/ ring

lemma om0 (k) : om 0 k = wF SS OO RHO k := by simp [om_eq, «first», halving, wF]
lemma om1 (k) : om 1 k = ((SS * k + OO + 1 : ℕ) : ℝ) * wF SS OO RHO k := by
  simp [om_eq, «first», halving, wF, ← add_assoc, Nat.factorial_succ, mul_assoc]
lemma om2 (k) : om 2 k = wW SS OO RHO k := by simp [om_eq, «first», halving, wW]

theorem bounds (F : Facts) (hp : ∀ k, KK ≤ k → pv k = 0) {a b : ℝ} (h1 : a ≤ E0 + EPS ^ 2)
    (h2 : a ≤ MU + (tT SS OO KK RHO pv - MU * tN SS OO KK RHO pv + tV SS OO KK RHO pv / 2
      - tR SS OO KK RHO MU pv / LAM) / (2 * kappa)) (h3 : 0 < tN SS OO KK RHO pv)
    (h4 : tT SS OO KK RHO pv / tN SS OO KK RHO pv + kappa * tV SS OO KK RHO pv / tN SS OO KK RHO pv ^ 2 < b) :
    Claim a ∧ ¬Claim b := by
  obtain ⟨ho, hρ⟩ := F.2.1
  --> ho : OO < SS;  hρ : 0 < RHO
  have hB : Blocks (NM + 1) (symK (sosK kappa E0 NM KG RK (NM + 1) gam (link A1 A2 u0 cw crho tx ty tz))) := F.1
  have hC : Chain (NM + 1) A1 A2 u0 cw crho rad tx ty tz «order» EPS := F.2.2.2.2.2.2.2.2.2.2.1
  have H : Convex kappa MU LAM (∑ i ∈ range (NM + 1), rad i ^ 2) DIST SPLIT 1000 NM A1 A2 u0 NU := F.2.2.2.2.2.2.2.2.2.2.2.1
  have hd := F.2.2.2.2.2.2.2.2.2.2.2.2.1
  --> hd : ∑ n ∈ range (SS * KK + NM), ((if n % SS = OO then SCALE * √(om 0 (n / SS)) * pv (n / SS) else 0) - u0 n) ^ 2 ≤ DIST ^ 2
  simp only [om0, SCALE] at hd
  --> hd : ∑ x ∈ range (SS * KK + NM), ((if x % SS = OO then √(1 / (2 * kappa)) * √(wF SS OO RHO (x / SS)) * pv (x / SS) else 0) - u0 x) ^ 2 ≤ DIST ^ 2
  rw [kappa_eq] at hB H hd h2 h4
  --> h2 : a ≤ MU + … / (2 * kap)
  --> h4 : tT SS OO KK RHO pv / tN SS OO KK RHO pv + kap * tV SS OO KK RHO pv / tN SS OO KK RHO pv ^ 2 < b
  --> hB : Blocks (NM + 1) (symK (sosK kap E0 NM KG RK (NM + 1) gam (link A1 A2 u0 cw crho tx ty tz)))
  --> H : Convex kap MU LAM (∑ i ∈ range (NM + 1), rad i ^ 2) DIST SPLIT 1000 NM A1 A2 u0 NU
  --> hd : ∑ x ∈ range (SS * KK + NM), ((if x % SS = OO then √(1 / (2 * kap)) * √(wF SS OO RHO (x / SS)) * pv (x / SS) else 0) - u0 x) ^ 2 ≤ DIST ^ 2
  exact ⟨lower ho hρ hp F.2.2.2.2.2.2.2.2.2.1 hB hC H (fun n hn => if_neg (by omega)) hd h1 h2, upper ho hρ hp h3 h4⟩

end LLL

/-! ## The tables of numerics.py are the slices of the square of the trial state, and of the force on it -/
noncomputable section
namespace LLL
open Numerics Finset

abbrev Tab := ℕ → ℕ → ℕ → ℕ → ℝ

def Ag {α : Type} (t : ℕ) (A B : ℕ → α) : Prop := ∀ i < t, A i = B i

lemma ag0 {α : Type} {F : ℕ → α} {T : α} (h : T = F 0) : Ag (0 + 1) (fun _ => T) F := fun i hi => by
  --> ⊢ (fun x => T) i = F i
  rwa [show i = 0 by omega]

lemma ag1 {a t u : ℕ} {A B F : ℕ → ℕ → ℝ} (hA : Ag a A F) (hB : Ag u B F) {T} (h : T = F t) (e : u = t := by rfl) :
    Ag (t + 1) (fun j k => if j < a then A j k else if j < t then B j k else T k) F := fun i hi => by
  --> ⊢ (fun j k => if j < a then A j k else if j < t then B j k else T k) i = F i
  subst e; dsimp only; split_ifs with h1 h2
  --> h : T = F u;  hi : i < u + 1;  h1 : i < a  ⊢ (fun k => A i k) = F i
  exacts [hA i h1, hB i h2, by rwa [show i = u by omega]]

lemma ag3 {a t u : ℕ} {A B F : Tab} (hA : Ag a A F) (hB : Ag u B F) {T} (h : T = F t) (e : u = t := by rfl) :
    Ag (t + 1) (fun j x y m => if j < a then A j x y m else if j < t then B j x y m else T x y m) F := fun i hi => by
  --> ⊢ (fun j x y m => if j < a then A j x y m else if j < t then B j x y m else T x y m) i = F i
  subst e; dsimp only; split_ifs with h1 h2
  --> h : T = F u;  hi : i < u + 1;  h1 : i < a  ⊢ (fun x y m => A i x y m) = F i
  exacts [hA i h1, hB i h2, by rwa [show i = u by omega]]

def Ip (c x : ℕ) : ℝ := ∑ y ∈ range TH, paired c y (if xa y = x then 1 else 0) (if xb y = x then 1 else 0)
def Ir (c : ℕ) : ℕ → ℝ := Ip (2 * TH - 1 - c)
def ipP (Q : ℕ → ℕ → ℝ) (l : ℕ) : ℝ := ∑ y ∈ range TH,
  Numerics.forward l y (Q (xa y) (l / TH)) (Q (xb y) (l / TH)) (Q (xa y) (l / TH - 1)) (Q (xb y) (l / TH - 1))
def irP (Q : ℕ → ℕ → ℝ) (l : ℕ) : ℝ := ∑ y ∈ range TH,
  Numerics.backward l y (Q (xa y) (l / TH)) (Q (xb y) (l / TH)) (Q (xa y) (l / TH + 1)) (Q (xb y) (l / TH + 1))

lemma paired_eq (F : Facts) (c) (Q : ℕ → ℝ) :
    ∑ x ∈ range TP, Ip c x * Q x = ∑ y ∈ range TH, paired c y (Q (xa y)) (Q (xb y)) := by
  have := F.2.2.1.2.2
  --> this : 0 < TP
  simp only [Ip, sum_mul]; rw [sum_comm]
  --> ⊢ ∑ y ∈ range TH, ∑ x ∈ range TP, paired c y (if xa y = x then 1 else 0) (if xb y = x then 1 else 0) * Q x = …
  refine sum_congr rfl fun y _ => ?_
  --> y : ℕ;  x✝ : y ∈ range TH  ⊢ … = paired c y (Q (xa y)) (Q (xb y))
  have ha : xa y < TP := by unfold xa; /-> ⊢ min (2 * y) (TP - 1) < TP -/ omega
  have hb : xb y < TP := by unfold xb; /-> ⊢ min (2 * y + 1) (TP - 1) < TP -/ omega
  simp only [paired, mul_assoc, ← mul_sum]
  --> ⊢ share c y * ∑ i ∈ range TP, (if c % 2 = 0 then (if xa y = i then 1 else 0) + if xb y = i then 1 else 0 else (if xa y = i then 1 else 0) - if xb y = i then 1 else 0) * Q i = share c y * if c % 2 = 0 then Q (xa y) + Q (xb y) else Q (xa y) - Q (xb y)
  congr 1
  --> ⊢ ∑ i ∈ range TP, (if c % 2 = 0 then (if xa y = i then 1 else 0) + if xb y = i then 1 else 0 else (if xa y = i then 1 else 0) - if xb y = i then 1 else 0) * Q i = if c % 2 = 0 then Q (xa y) + Q (xb y) else Q (xa y) - Q (xb y)
  split_ifs <;> simp [add_mul, sub_mul, sum_add_distrib, ha, hb]

lemma ipP_eq (F : Facts) : ipP = ip TH TP Ip := by
  funext Q l
  --> Q : ℕ → ℕ → ℝ;  l : ℕ  ⊢ ipP Q l = ip TH TP Ip Q l
  simp only [ipP, ip, Numerics.forward]
  --> ⊢ ∑ y ∈ range TH, (paired (l % TH) y (Q (xa y) (l / TH)) (Q (xb y) (l / TH)) + if l < TH then 0 else paired (l % TH + TH) y (Q (xa y) (l / TH - 1)) (Q (xb y) (l / TH - 1))) = ∑ x ∈ range TP, (Ip (l % TH) x * Q x (l / TH) + if l < TH then 0 else Ip (l % TH + TH) x * Q x (l / TH - 1))
  split_ifs <;> simp only [add_zero, sum_add_distrib, paired_eq F]

lemma irP_eq (F : Facts) : irP = ir TH TP Ir := by
  funext Q l
  --> Q : ℕ → ℕ → ℝ;  l : ℕ  ⊢ irP Q l = ir TH TP Ir Q l
  simp only [irP, ir, Ir, Numerics.backward, sum_add_distrib, paired_eq F]

lemma toomp (F : Facts) : ∀ c < 2 * TH, ∀ i < TH, ∀ j < TH,
    ∑ x ∈ range TP, Ip c x * sc x * Ev x i * Ev x j = if i + j = c then DEN else 0 := fun c hc i hi j hj =>
  Eq.trans (sum_congr rfl fun _ _ => by ring) ((paired_eq F c fun x => sc x * Ev x i * Ev x j).trans (F.2.2.2.1 c hc i hi j hj))

lemma toomr (F : Facts) : ∀ c < 2 * TH, ∀ i < TH, ∀ j < TH,
    ∑ x ∈ range TP, Ir c x * sc x * Er x i * Ev x j = if i + TH = c + j then DEN else 0 := fun c hc i hi j hj =>
  (toomp F (2 * TH - 1 - c) (by omega) (TH - 1 - i) (by omega) j hj).trans (if_congr (by omega) rfl rfl)

/-- Running sums of the products of neighbouring slices, which correct Winograd's inner product. -/
def pre (lo hi : ℕ → ℕ) (A : Tab) (t x y m : ℕ) : ℝ :=
  if lo m < t ∧ t < hi m then pre lo hi A (t - 2) x y m + A (t - 1) x y m * A t x y m else 0
termination_by t
decreasing_by omega

abbrev preP : Tab := pre pl ph P2f
abbrev preS : Tab := pre sStart (fun m => sh m - d2 m) S2f

lemma pre_zero {lo hi A} : (fun _ _ _ => 0) = pre lo hi A 0 := by funext x y m; /-> x y m : ℕ  ⊢ 0 = pre lo hi A 0 x y m -/ rw [pre, if_neg (by omega)]

lemma pre_step {lo hi t} {A A' C : Tab} (hC : Ag t C (pre lo hi A)) (hA : Ag (t + 1) A' A) :
    (fun x y m => if lo m < t ∧ t < hi m then plus (C (t - 2) x y m) (A' (t - 1) x y m) (A' t x y m) else 0)
      = pre lo hi A t := by
  funext x y m; rw [pre]; split_ifs
  --> x y m : ℕ;  h✝ : lo m < t ∧ t < hi m  ⊢ … = pre lo hi A (t - 2) x y m + A (t - 1) x y m * A t x y m
  · rw [hC _ (by omega), hA _ (by omega), hA _ (by omega), plus]
  --> x y m : ℕ;  h✝ : ¬(lo m < t ∧ t < hi m)  ⊢ 0 = 0
  · rfl

def dotOf (A B C D : Tab) (x y a b low top n : ℕ) : ℝ := if n = 0 then 0 else corrected
  (∑ i ∈ range (n / 2), crossed (A (low + 2 * i) x y a) (B (top - 2 * i - 1) x y b) (A (low + 2 * i + 1) x y a) (B (top - 2 * i) x y b))
  (C (low + 2 * (n / 2) - 1) x y a) (C (low - 1) x y a) (D top x y b) (D (top - 2 * (n / 2)) x y b)
  n (A (low + (n - 1)) x y a) (B (top - (n - 1)) x y b)

lemma winograd {l1 h1 l2 h2 t} {A B A' B' C D : Tab} (hA : Ag t A' A) (hB : Ag t B' B) (hC : Ag t C (pre l1 h1 A))
    (hD : Ag t D (pre l2 h2 B)) {x y a b low top n : ℕ}
    (h : n ≠ 0 → l1 a ≤ low ∧ low + n ≤ h1 a ∧ l2 b + n ≤ top + 1 ∧ top < h2 b ∧ low + n ≤ t ∧ top < t) :
    dotOf A' B' C D x y a b low top n = ∑ i ∈ range n, A (low + i) x y a * B (top - i) x y b := by
  unfold dotOf; split_ifs with h0
  --> h0 : n = 0  ⊢ 0 = ∑ i ∈ range n, A (low + i) x y a * B (top - i) x y b
  · simp [h0]
  --> h0 : ¬n = 0
  --> ⊢ corrected (∑ i ∈ range (n / 2), crossed (A' (low + 2 * i) x y a) (B' (top - 2 * i - 1) x y b) (A' (low + 2 * i + 1) x y a) (B' (top - 2 * i) x y b)) (C (low + 2 * (n / 2) - 1) x y a) (C (low - 1) x y a) (D top x y b) (D (top - 2 * (n / 2)) x y b) n (A' (low + (n - 1)) x y a) (B' (top - (n - 1)) x y b) = …
  replace h := h h0
  --> h : l1 a ≤ low ∧ low + n ≤ h1 a ∧ l2 b + n ≤ top + 1 ∧ top < h2 b ∧ low + n ≤ t ∧ top < t
  have key : ∀ k, 2 * k ≤ n → ∑ i ∈ range (2 * k), A (low + i) x y a * B (top - i) x y b = ∑ i ∈ range k,
      crossed (A' (low + 2 * i) x y a) (B' (top - 2 * i - 1) x y b) (A' (low + 2 * i + 1) x y a) (B' (top - 2 * i) x y b)
      - (pre l1 h1 A (low + 2 * k - 1) x y a - pre l1 h1 A (low - 1) x y a)
      - (pre l2 h2 B top x y b - pre l2 h2 B (top - 2 * k) x y b) := fun k hk => by
    --> k : ℕ;  hk : 2 * k ≤ n
    --> ⊢ ∑ i ∈ range (2 * k), … = ∑ i ∈ range k, crossed (A' (low + 2 * i) x y a) (B' (top - 2 * i - 1) x y b) (A' (low + 2 * i + 1) x y a) (B' (top - 2 * i) x y b) - (pre l1 h1 A (low + 2 * k - 1) x y a - pre l1 h1 A (low - 1) x y a) - (pre l2 h2 B top x y b - pre l2 h2 B (top - 2 * k) x y b)
    induction k with
    --> hk : 2 * 0 ≤ n
    --> ⊢ ∑ i ∈ range (2 * 0), … = ∑ i ∈ range 0, … - (pre l1 h1 A (low + 2 * 0 - 1) x y a - pre l1 h1 A (low - 1) x y a) - (pre l2 h2 B top x y b - pre l2 h2 B (top - 2 * 0) x y b)
    | zero => simp
    | succ k ih =>
      --> ih : 2 * k ≤ n → ∑ i ∈ range (2 * k), A (low + i) x y a * B (top - i) x y b = ∑ i ∈ range k, crossed (A' (low + 2 * i) x y a) (B' (top - 2 * i - 1) x y b) (A' (low + 2 * i + 1) x y a) (B' (top - 2 * i) x y b) - (pre l1 h1 A (low + 2 * k - 1) x y a - pre l1 h1 A (low - 1) x y a) - (pre l2 h2 B top x y b - pre l2 h2 B (top - 2 * k) x y b)
      --> hk : 2 * (k + 1) ≤ n
      --> ⊢ ∑ i ∈ range (2 * (k + 1)), … = ∑ i ∈ range (k + 1), … - (pre l1 h1 A (low + 2 * (k + 1) - 1) x y a - pre l1 h1 A (low - 1) x y a) - (pre l2 h2 B top x y b - pre l2 h2 B (top - 2 * (k + 1)) x y b)
      rw [Nat.mul_succ, sum_range_succ, sum_range_succ, ih (by omega), sum_range_succ,
        show low + (2 * k + 2) - 1 = low + 2 * k + 1 by omega, pre.eq_1 l1 h1 A (low + 2 * k + 1), if_pos (by omega),
        pre.eq_1 l2 h2 B (top - 2 * k), if_pos (by omega), show low + 2 * k + 1 - 2 = low + 2 * k - 1 by omega,
        hA (low + 2 * k) (by omega), hA (low + 2 * k + 1) (by omega), hB (top - 2 * k) (by omega), hB (top - 2 * k - 1) (by omega)]
      simp only [Nat.sub_sub, crossed, ← add_assoc, Nat.add_sub_cancel]; ring
  rw [corrected, hC _ (by omega), hC _ (by omega), hD _ (by omega), hD _ (by omega), ← key _ (by omega),
    hA _ (by omega), hB _ (by omega)]
  --> ⊢ (∑ i ∈ range (2 * (n / 2)), … + if n % 2 = 0 then 0 else A (low + (n - 1)) x y a * B (top - (n - 1)) x y b) = ∑ i ∈ range n, A (low + i) x y a * B (top - i) x y b
  split_ifs
  --> h✝ : n % 2 = 0
  --> ⊢ ∑ i ∈ range (2 * (n / 2)), A (low + i) x y a * B (top - i) x y b + 0 = ∑ i ∈ range n, A (low + i) x y a * B (top - i) x y b
  · rw [show 2 * (n / 2) = n by omega, add_zero]
  --> h✝ : ¬n % 2 = 0
  --> ⊢ ∑ i ∈ range (2 * (n / 2)), A (low + i) x y a * B (top - i) x y b + A (low + (n - 1)) x y a * B (top - (n - 1)) x y b = ∑ i ∈ range n, A (low + i) x y a * B (top - i) x y b
  · conv_rhs => rw [show n = n - 1 + 1 by omega, sum_range_succ]
    --> ⊢ … = ∑ x_1 ∈ range (n - 1), A (low + x_1) x y a * B (top - x_1) x y b + A (low + (n - 1)) x y a * B (top - (n - 1)) x y b
    rw [show 2 * (n / 2) = n - 1 by omega]

def prodOf (A C : Tab) : Tab := fun j x y m => scaled j x y
  (∑ b ∈ range (m / 2 + 1), twice b m * dotOf A A C C x y b (m - b) (qlo j m b) (j - qlo j m b) (qcnt j m b))
def prodTrue : Tab := fun j x y m => scaled j x y (∑ b ∈ range (m / 2 + 1), twice b m *
  ∑ i ∈ range (qcnt j m b), P2f (qlo j m b + i) x y b * P2f (j - (qlo j m b + i)) x y (m - b))
def sqOf (Q : Tab) (j l : ℕ) : ℝ := unscaled (ipP (fun x => ipP (Q j x)) l)
def sqTrue := sqOf prodTrue
def farOf (A B C D : Tab) (j x y m : ℕ) : ℝ := scaled j x y
  (∑ b ∈ range NB, dotOf A B C D x y b (m + b) (flo j m b) (j - flo j m b - d2 (m + b)) (fhi j m b - flo j m b))
def farTrue : Tab := fun t x y m => scaled (t + d3 m) x y
  (∑ b ∈ range NB, gPart (t + d3 m) x y m b (flo (t + d3 m) m b) (fhi (t + d3 m) m b))

lemma prod_step {t j A C} (hA : Ag t A P2f) (hC : Ag t C preP) (h : j < t ∨ NT ≤ t) : prodOf A C j = prodTrue j := by
  have hp : ∀ b, ph b ≤ NT := fun b => by unfold ph; /-> b : ℕ  ⊢ (if b < NB then min (phEnd b) (min NN NT) else 0) ≤ NT -/ split_ifs <;> omega
  funext x y m
  --> x y m : ℕ  ⊢ prodOf A C j x y m = prodTrue j x y m
  refine congrArg _ (sum_congr rfl fun b _ => ?_)
  --> b : ℕ;  x✝ : b ∈ range (m / 2 + 1)
  --> ⊢ twice b m * dotOf A A C C x y b (m - b) (qlo j m b) (j - qlo j m b) (qcnt j m b) = twice b m * ∑ i ∈ range (qcnt j m b), P2f (qlo j m b + i) x y b * P2f (j - (qlo j m b + i)) x y (m - b)
  rw [winograd hA hA hC hC (by have := hp b; have := hp (m - b); unfold qcnt qlo; /-> this✝ : ph b ≤ NT;  this : ph (m - b) ≤ NT  ⊢ (long) -/ omega)]
  --> ⊢ twice b m * ∑ i ∈ range (qcnt j m b), P2f (qlo j m b + i) x y b * P2f (j - qlo j m b - i) x y (m - b) = …
  simp only [Nat.sub_sub]

lemma sq_step {t A C} (hA : Ag (t + 1) A P2f) (hC : Ag (t + 1) C preP) : sqOf (prodOf A C) t = sqTrue t := by
  unfold sqTrue sqOf; /-> ⊢ (fun l => unscaled (ipP (fun x => ipP (prodOf A C t x)) l)) = fun l => unscaled (ipP (fun x => ipP (prodTrue t x)) l) -/ rw [prod_step hA hC (by omega)]

lemma far_range (j m b) : glo j m b ≤ flo j m b ∧ d3 m - d2 (m + b) ≤ flo j m b ∧ fhi j m b ≤ ghi j m b ∧ fhi j m b ≤ j + 1 - d3 m :=
  ⟨le_max_left _ _, le_max_of_le_right (le_max_right _ _), min_le_of_left_le (min_le_left _ _), min_le_of_left_le (min_le_right _ _)⟩

lemma far_step {t A B C D} (hA : Ag (t + 1) A P2f) (hB : Ag (t + 1) B S2f) (hC : Ag (t + 1) C preP) (hD : Ag (t + 1) D preS) :
    (fun x y m => farOf A B C D (t + d3 m) x y m) = farTrue t := by
  funext x y m
  --> x y m : ℕ  ⊢ farOf A B C D (t + d3 m) x y m = farTrue t x y m
  refine congrArg _ (sum_congr rfl fun b _ => ?_)
  --> b : ℕ;  x✝ : b ∈ range NB
  --> ⊢ dotOf A B C D x y b (m + b) (flo (t + d3 m) m b) (t + d3 m - flo (t + d3 m) m b - d2 (m + b)) (fhi (t + d3 m) m b - flo (t + d3 m) m b) = gPart (t + d3 m) x y m b (flo (t + d3 m) m b) (fhi (t + d3 m) m b)
  have := far_range (t + d3 m) m b
  --> this : glo (t + d3 m) m b ≤ flo (t + d3 m) m b ∧ d3 m - d2 (m + b) ≤ flo (t + d3 m) m b ∧ fhi (t + d3 m) m b ≤ ghi (t + d3 m) m b ∧ fhi (t + d3 m) m b ≤ t + d3 m + 1 - d3 m
  rw [winograd hA hB hC hD (by unfold glo ghi sl at this; omega), gPart]
  --> ⊢ ∑ i ∈ range …, P2f (flo (t + d3 m) m b + i) x y b * S2f (t + d3 m - flo (t + d3 m) m b - d2 (m + b) - i) x y (m + b) = ∑ i ∈ range (fhi (t + d3 m) m b - flo (t + d3 m) m b), P2f (flo (t + d3 m) m b + i) x y b * S2f (t + d3 m - (flo (t + d3 m) m b + i) - d2 (m + b)) x y (m + b)
  exact sum_congr rfl fun i _ => by congr 2; /-> i : ℕ;  x✝ : i ∈ range (fhi (t + d3 m) m b - flo (t + d3 m) m b)  ⊢ t + d3 m - flo (t + d3 m) m b - d2 (m + b) - i = t + d3 m - (flo (t + d3 m) m b + i) - d2 (m + b) -/ omega

lemma dot_window (A B : ℕ → ℝ) (l1 h1 l2 h2 j : ℕ) :
    xp j * ∑ i ∈ range (min h1 (j + 1 - l2) - max l1 (j + 1 - h2)),
      A (max l1 (j + 1 - h2) + i) * B (j - (max l1 (j + 1 - h2) + i))
    = conv (fun i => if l1 ≤ i ∧ i < h1 then xp i * A i else 0) (fun i => if l2 ≤ i ∧ i < h2 then xp i * B i else 0) j := by
  rw [← conv_window, mul_sum]
  --> ⊢ ∑ i ∈ …, xp j * (A (max l1 (j + 1 - h2) + i) * B (j - (max l1 (j + 1 - h2) + i))) = ∑ i ∈ range (min h1 (j + 1 - l2) - max l1 (j + 1 - h2)), xp (max l1 (j + 1 - h2) + i) * A (max l1 (j + 1 - h2) + i) * (xp (j - (max l1 (j + 1 - h2) + i)) * B (j - (max l1 (j + 1 - h2) + i)))
  refine sum_congr rfl fun i hi => ?_
  --> i : ℕ;  hi : i ∈ range (min h1 (j + 1 - l2) - max l1 (j + 1 - h2))
  --> ⊢ xp j * (A (max l1 (j + 1 - h2) + i) * B (j - (max l1 (j + 1 - h2) + i))) = xp (max l1 (j + 1 - h2) + i) * A (max l1 (j + 1 - h2) + i) * (xp (j - (max l1 (j + 1 - h2) + i)) * B (j - (max l1 (j + 1 - h2) + i)))
  rw [mem_range] at hi
  --> hi : i < min h1 (j + 1 - l2) - max l1 (j + 1 - h2)
  rw [mul_mul_mul_comm, xp, xp, xp, pow_mul_pow_sub _ (by omega)]

lemma aP2_0 : Ag (0 + 1) P2a0 P2f := ag0 (T := P2_0)
  (by funext x y m; /-> x y m : ℕ  ⊢ P2_0 x y m = P2f 0 x y m -/ simp only [P2f, Nat.reduceLT, ↓reduceIte])
lemma aS2_0 : Ag (0 + 1) S2a0 S2f := ag0 (T := S2_0)
  (by funext x y m; /-> x y m : ℕ  ⊢ S2_0 x y m = S2f 0 x y m -/ simp only [S2f, Nat.reduceLT, ↓reduceIte])
lemma aPC_0 : Ag (0 + 1) PCa0 preP := ag0 (T := PC_0) pre_zero
lemma aSC_0 : Ag (0 + 1) SCa0 preS := ag0 (T := SC_0) pre_zero
lemma aQ0_0 : Ag (0 + 1) Q0a0 sqTrue := ag0 (T := Q0_0) (sq_step aP2_0 aPC_0)
lemma aG2_0 : Ag (0 + 1) G2a0 farTrue := ag0 (T := G2_0) (far_step aP2_0 aS2_0 aPC_0 aSC_0)
lemma aP2_1 : Ag (1 + 1) P2a1 P2f := ag3 aP2_0 aP2_0 (T := P2_1)
  (by funext x y m; /-> x y m : ℕ  ⊢ P2_1 x y m = P2f 1 x y m -/ simp only [P2f, Nat.reduceLT, ↓reduceIte])
lemma aS2_1 : Ag (1 + 1) S2a1 S2f := ag3 aS2_0 aS2_0 (T := S2_1)
  (by funext x y m; /-> x y m : ℕ  ⊢ S2_1 x y m = S2f 1 x y m -/ simp only [S2f, Nat.reduceLT, ↓reduceIte])
lemma aPC_1 : Ag (1 + 1) PCa1 preP := ag3 aPC_0 aPC_0 (T := PC_1) (pre_step (t := 1) aPC_0 aP2_1)
lemma aSC_1 : Ag (1 + 1) SCa1 preS := ag3 aSC_0 aSC_0 (T := SC_1) (pre_step (t := 1) aSC_0 aS2_1)
lemma aQ0_1 : Ag (1 + 1) Q0a1 sqTrue := ag1 aQ0_0 aQ0_0 (T := Q0_1) (sq_step aP2_1 aPC_1)
lemma aG2_1 : Ag (1 + 1) G2a1 farTrue := ag3 aG2_0 aG2_0 (T := G2_1) (far_step aP2_1 aS2_1 aPC_1 aSC_1)

-- Left out here: 744 repetitive declarations (aP2_2, aS2_2, aPC_2, …, aG2_125).
lemma aQ0 : Ag NT Q0f sqTrue := aQ0_125
lemma aG2 : Ag NT G2f farTrue := aG2_125
lemma aPC : Ag NT PCf preP := aPC_125

def ev2 (E : ℕ → ℕ → ℝ) (f : ℕ → ℝ) (x y : ℕ) : ℕ → ℝ := ev TH E (ev TH E f x) y

lemma values {E f : ℕ → ℕ → ℝ} {U : Tab} {lo hi : ℕ → ℕ} (hf : ∀ j k, ¬(j < NN ∧ k < KK) → f j k = 0)
    (hh : ∀ b j, j < hi b → j < NN ∧ b < NB)
    (h : ∀ j < NN, ∀ b < NB, if lo b ≤ j ∧ j < hi b then ∀ x < TP,
      ∑ y ∈ range TP, |ev2 E (f j) x y b - if lo b ≤ j ∧ j < hi b then U j x y b else 0| = 0
      else ∀ m < TH, ∀ i < TH, f j (TH * (TH * b + m) + i) = 0)
    {x y} (hx : x < TP) (hy : y < TP) (j b) : (if lo b ≤ j ∧ j < hi b then U j x y b else 0) = ev2 E (f j) x y b := by
  by_cases h1 : j < NN ∧ b < NB
  --> h1 : j < NN ∧ b < NB
  · have h := h j h1.1 b h1.2
    --> h : if lo b ≤ j ∧ j < hi b then ∀ x < TP, ∑ y ∈ range TP, |ev2 E (f j) x y b - if lo b ≤ j ∧ j < hi b then U j x y b else 0| = 0 else ∀ m < TH, ∀ i < TH, f j (TH * (TH * b + m) + i) = 0
    by_cases h2 : lo b ≤ j ∧ j < hi b
    --> h2 : lo b ≤ j ∧ j < hi b
    · rw [if_pos h2] at h
      --> h : ∀ x < TP, ∑ y ∈ range TP, |ev2 E (f j) x y b - if lo b ≤ j ∧ j < hi b then U j x y b else 0| = 0
      exact (eq_of_abs_sub_eq_zero ((sum_eq_zero_iff_of_nonneg fun _ _ => abs_nonneg _).1 (h x hx) y (mem_range.2 hy))).symm
    --> h2 : ¬(lo b ≤ j ∧ j < hi b)
    · rw [if_neg h2] at h ⊢
      --> h : ∀ m < TH, ∀ i < TH, f j (TH * (TH * b + m) + i) = 0  ⊢ 0 = ev2 E (f j) x y b
      exact (sum_eq_zero fun m hm => mul_eq_zero_of_right _ (sum_eq_zero fun i hi =>
        mul_eq_zero_of_right _ (h m (mem_range.1 hm) i (mem_range.1 hi)))).symm
  --> h1 : ¬(j < NN ∧ b < NB)
  · rw [if_neg fun k => h1 (hh b j k.2)]
    --> ⊢ 0 = ev2 E (f j) x y b
    refine (ev_zero (n := b) (ev_zero (fun k hk => hf j k fun h2 => h1 ⟨h2.1, ?_⟩) E x) E y b le_rfl).symm
    --> k : ℕ;  hk : TH * (TH * b) ≤ k;  h2 : j < NN ∧ k < KK  ⊢ b < NB
    exact Nat.lt_of_mul_lt_mul_left (Nat.lt_of_mul_lt_mul_left (hk.trans_lt h2.2))

lemma p_values (F : Facts) {x y} (hx : x < TP) (hy : y < TP) (j b) :
    (if pl b ≤ j ∧ j < ph b then xp j * P2f j x y b else 0) = ev2 Ev (pS j) x y b :=
  values (f := pS) (U := fun j x y b => xp j * P2f j x y b) (fun _ _ h => if_neg h)
    (fun b j => by unfold ph; split_ifs <;> omega) F.2.2.2.2.1 hx hy j b

lemma s_values (F : Facts) {x y} (hx : x < TP) (hy : y < TP) (j b) :
    (if sl b ≤ j ∧ j < sh b then xp j * S2f (j - d2 b) x y b else 0) = ev2 Er (sS j) x y b :=
  values (f := sS) (U := fun j x y b => xp j * S2f (j - d2 b) x y b) (fun _ _ h => if_neg h)
    (fun b j => by unfold sh; split_ifs <;> omega) F.2.2.2.2.2.1 hx hy j b

lemma prod_eq (F : Facts) {x y} (hx : x < TP) (hy : y < TP) (j m) : prodTrue j x y m
    = sc y * (sc x * ∑ i ∈ range (j + 1), conv (ev2 Ev (pS i) x y) (ev2 Ev (pS (j - i)) x y) m) := by
  rw [prodTrue, scaled, mul_comm (sc x), mul_assoc]
  --> ⊢ sc y * (sc x * (xp j * ∑ b ∈ range (m / 2 + 1), twice b m * ∑ i ∈ range (qcnt j m b), P2f (qlo j m b + i) x y b * P2f (j - (qlo j m b + i)) x y (m - b))) = …
  congr 2
  --> ⊢ xp j * ∑ b ∈ range (m / 2 + 1), twice b m * ∑ i ∈ range (qcnt j m b), P2f (qlo j m b + i) x y b * P2f (j - (qlo j m b + i)) x y (m - b) = ∑ i ∈ range (j + 1), conv (ev2 Ev (pS i) x y) (ev2 Ev (pS (j - i)) x y) m
  rw [mul_sum]
  --> ⊢ ∑ i ∈ range (m / 2 + 1), xp j * (twice i m * ∑ i_1 ∈ range (qcnt j m i), P2f (qlo j m i + i_1) x y i * P2f (j - (qlo j m i + i_1)) x y (m - i)) = …
  refine Eq.trans (sum_congr rfl fun b _ => ?_) ((sum_half
    (fun a b => conv (fun i => ev2 Ev (pS i) x y a) (fun i => ev2 Ev (pS i) x y b) j) (fun _ _ => conv_comm _ _ _) m).trans sum_comm)
  --> b : ℕ;  x✝ : b ∈ range (m / 2 + 1)
  --> ⊢ xp j * (twice b m * ∑ i ∈ range (qcnt j m b), P2f (qlo j m b + i) x y b * P2f (j - (qlo j m b + i)) x y (m - b)) = (if 2 * b = m then 1 else 2) * conv (fun i => ev2 Ev (pS i) x y b) (fun i => ev2 Ev (pS i) x y (m - b)) j
  rw [mul_left_comm]
  --> ⊢ twice b m * (xp j * …) = …
  congr 1
  --> ⊢ xp j * ∑ i ∈ range (qcnt j m b), P2f (qlo j m b + i) x y b * P2f (j - (qlo j m b + i)) x y (m - b) = conv (fun i => ev2 Ev (pS i) x y b) (fun i => ev2 Ev (pS i) x y (m - b)) j
  simp only [← p_values F hx hy]
  --> ⊢ … = conv (fun i => if pl b ≤ i ∧ i < ph b then xp i * P2f i x y b else 0) (fun i => if pl (m - b) ≤ i ∧ i < ph (m - b) then xp i * P2f i x y (m - b) else 0) j
  exact dot_window (fun i => P2f i x y b) (fun i => P2f i x y (m - b)) _ _ _ _ _

lemma square_eq (F : Facts) {j l : ℕ} {Q1 : ℕ → ℕ → ℝ} (Q2 : ℕ → ℕ → ℕ → ℝ)
    (h1 : ∀ x, ∀ m ≤ l / TH, Q1 x m = ipP (Q2 x) m)
    (h2 : ∀ x y m, TH * m ≤ l / TH → Q2 x y m = prodTrue j x y m) :
    ipP Q1 l / (DEN * DEN) = ∑ i ∈ range (j + 1), conv (pS i) (pS (j - i)) l := by
  obtain ⟨h0, hd, -⟩ := F.2.2.1
  --> h0 : 0 < TH;  hd : 0 < DEN
  rw [ipP_eq F] at h1 ⊢
  --> h1 : ∀ (x m : ℕ), m ≤ l / TH → Q1 x m = ip TH TP Ip (Q2 x) m
  --> ⊢ ip TH TP Ip Q1 l / (DEN * DEN) = ∑ i ∈ range (j + 1), conv (pS i) (pS (j - i)) l
  rw [toom_conv h0 (toomp F) pS (fun i => pS (j - i)) (j + 1) DEN]
  --> ⊢ DEN * (DEN * …) / (DEN * DEN) = ∑ i ∈ range (j + 1), conv (pS i) (pS (j - i)) l
  · field_simp
  --> ⊢ ∀ x < TP, ∀ m ≤ l / TH, Q1 x m = sc x * (DEN * ∑ i ∈ range (j + 1), conv (ev TH Ev (pS i) x) (ev TH Ev (pS (j - i)) x) m)
  · intro x hx m hm
    --> x : ℕ;  hx : x < TP;  m : ℕ;  hm : m ≤ l / TH
    rw [h1 x m hm]
    --> ⊢ ip TH TP Ip (Q2 x) m = …
    refine toom_conv h0 (toomp F) (fun i => ev TH Ev (pS i) x) (fun i => ev TH Ev (pS (j - i)) x) _ _ fun y hy b hb => ?_
    --> y : ℕ;  hy : y < TP;  b : ℕ;  hb : b ≤ m / TH
    --> ⊢ Q2 x y b = sc y * (sc x * ∑ i ∈ range (j + 1), conv (ev TH Ev (ev TH Ev (pS i) x) y) (ev TH Ev (ev TH Ev (pS (j - i)) x) y) b)
    rw [h2 x y b (by rw [Nat.le_div_iff_mul_le h0, mul_comm] at hb; /-> hb : TH * b ≤ m  ⊢ TH * b ≤ l / TH -/ omega)]
    --> ⊢ prodTrue j x y b = …
    exact prod_eq F hx hy j b

lemma qS_eq (F : Facts) (j l) : qS j l = ∑ i ∈ range (j + 1), conv (pS i) (pS (j - i)) l := by
  unfold qS
  --> ⊢ (if l / TH < nq j then if j < NT then Q0f j l else Q0late (j - NT) l else if j < NN ∧ zq j ≤ l then 0 else ∑ i ∈ range (j + 1), ∑ a ∈ range (l + 1), pS i a * pS (j - i) (l - a)) = …
  split_ifs with h1 h2 h3
  --> h1 : l / TH < nq j;  h2 : j < NT  ⊢ Q0f j l = ∑ i ∈ range (j + 1), conv (pS i) (pS (j - i)) l
  · rw [aQ0 j h2]
    --> ⊢ sqTrue j l = ∑ i ∈ range (j + 1), conv (pS i) (pS (j - i)) l
    exact square_eq F (prodTrue j) (fun _ _ _ => rfl) fun _ _ _ _ => rfl
  --> h1 : l / TH < nq j;  h2 : ¬j < NT
  --> ⊢ Q0late (j - NT) l = ∑ i ∈ range (j + 1), conv (pS i) (pS (j - i)) l
  · obtain ⟨t, rfl⟩ := Nat.exists_eq_add_of_le' (not_lt.1 h2)
    --> t : ℕ;  h1 : l / TH < nq (t + NT);  h2 : ¬t + NT < NT
    --> ⊢ Q0late (t + NT - NT) l = ∑ i ∈ range (t + NT + 1), conv (pS i) (pS (t + NT - i)) l
    rw [Nat.add_sub_cancel, Q0late, if_pos h1]
    --> ⊢ unscaled (∑ y ∈ range TH, forward l y (Q1late t (xa y) (l / TH)) (Q1late t (xb y) (l / TH)) (Q1late t (xa y) (l / TH - 1)) (Q1late t (xb y) (l / TH - 1))) = …
    exact square_eq F (Q1 := Q1late t) (Q2late t) (fun x m hm => if_pos (hm.trans_lt h1)) fun x y m hm =>
      prod_step (j := t + NT) (fun _ _ => rfl) aPC (.inr le_rfl) ▸ if_pos (hm.trans_lt h1)
  --> h1 : ¬l / TH < nq j;  h3 : j < NN ∧ zq j ≤ l  ⊢ 0 = ∑ i ∈ range (j + 1), conv (pS i) (pS (j - i)) l
  · refine (sum_eq_zero fun i hi => sum_eq_zero fun a ha => ?_).symm
    --> i : ℕ;  hi : i ∈ range (j + 1);  a : ℕ;  ha : a ∈ range (l + 1)  ⊢ pS i a * pS (j - i) (l - a) = 0
    rw [mem_range] at hi ha
    --> hi : i < j + 1;  ha : a < l + 1  ⊢ (fun i_1 => pS i i_1 * pS (j - i) (l - i_1)) a = 0
    have := F.2.2.2.2.2.2.1 j h3.1 i hi
    --> this : np i + np (j - i) ≤ zq j + 1
    have z : ∀ j k, np j ≤ k → pS j k = 0 := fun j k h => by rw [pS, if_neg (not_lt.2 h), ite_self]
    dsimp only
    --> ⊢ pS i a * pS (j - i) (l - a) = 0
    by_cases h : np i ≤ a
    --> h : np i ≤ a
    · rw [z i a h, zero_mul]
    --> h : ¬np i ≤ a
    · rw [z (j - i) (l - a) (by omega), mul_zero]
  --> h1 : ¬l / TH < nq j;  h3 : ¬(j < NN ∧ zq j ≤ l)
  --> ⊢ ∑ i ∈ range (j + 1), ∑ a ∈ range (l + 1), pS i a * pS (j - i) (l - a) = ∑ i ∈ range (j + 1), conv (pS i) (pS (j - i)) l
  · rfl

lemma gWhole_eq (F : Facts) {x y} (hx : x < TP) (hy : y < TP) (j m) : gWhole j x y m
    = sc y * (sc x * ∑ i ∈ range (j + 1), corr NB (ev2 Ev (pS i) x y) (ev2 Er (sS (j - i)) x y) m) := by
  have : gWhole j x y m = scaled j x y (∑ b ∈ range NB, gPart j x y m b (glo j m b) (ghi j m b)) := by
    unfold gWhole
    --> ⊢ (if d3 m ≤ j ∧ j - d3 m < NT ∧ m < ng (j - d3 m) then G2f (j - d3 m) x y m + scaled j x y (∑ b ∈ range NB, if flo j m b < fhi j m b then gPart j x y m b (glo j m b) (flo j m b) + gPart j x y m b (fhi j m b) (ghi j m b) else …) else scaled j x y (∑ b ∈ range NB, gPart j x y m b (glo j m b) (ghi j m b))) = scaled j x y (∑ b ∈ range NB, gPart j x y m b (glo j m b) (ghi j m b))
    split_ifs with h
    --> h : d3 m ≤ j ∧ j - d3 m < NT ∧ m < ng (j - d3 m)
    --> ⊢ G2f (j - d3 m) x y m + scaled j x y (∑ b ∈ range NB, if flo j m b < fhi j m b then gPart j x y m b (glo j m b) (flo j m b) + gPart j x y m b (fhi j m b) (ghi j m b) else gPart j x y m b (glo j m b) (ghi j m b)) = scaled j x y (∑ b ∈ range NB, gPart j x y m b (glo j m b) (ghi j m b))
    · rw [aG2 _ h.2.1]
      --> ⊢ farTrue (j - d3 m) x y m + … = …
      simp only [farTrue, scaled, Nat.sub_add_cancel h.1, ← mul_add, ← sum_add_distrib]
      --> ⊢ sc x * sc y * (xp j * ∑ x_1 ∈ range NB, (gPart j x y m x_1 (flo j m x_1) (fhi j m x_1) + if flo j m x_1 < fhi j m x_1 then gPart j x y m x_1 (glo j m x_1) (flo j m x_1) + gPart j x y m x_1 (fhi j m x_1) (ghi j m x_1) else gPart j x y m x_1 (glo j m x_1) (ghi j m x_1))) = sc x * sc y * (xp j * ∑ b ∈ range NB, …)
      congr 2
      --> ⊢ ∑ x_1 ∈ range NB, (gPart j x y m x_1 (flo j m x_1) (fhi j m x_1) + if flo j m x_1 < fhi j m x_1 then gPart j x y m x_1 (glo j m x_1) (flo j m x_1) + gPart j x y m x_1 (fhi j m x_1) (ghi j m x_1) else gPart j x y m x_1 (glo j m x_1) (ghi j m x_1)) = ∑ b ∈ range NB, gPart j x y m b (glo j m b) (ghi j m b)
      refine sum_congr rfl fun b _ => ?_
      --> b : ℕ;  x✝ : b ∈ range NB
      --> ⊢ (gPart j x y m b (flo j m b) (fhi j m b) + if flo j m b < fhi j m b then gPart j x y m b (glo j m b) (flo j m b) + gPart j x y m b (fhi j m b) (ghi j m b) else …) = gPart j x y m b (glo j m b) (ghi j m b)
      have := far_range j m b
      --> this : glo j m b ≤ flo j m b ∧ d3 m - d2 (m + b) ≤ flo j m b ∧ fhi j m b ≤ ghi j m b ∧ fhi j m b ≤ j + 1 - d3 m
      simp only [gPart, ← sum_Ico_eq_sum_range fun i => P2f i x y b * S2f (j - i - d2 (m + b)) x y (m + b)]
      split_ifs with h
      --> h : flo j m b < fhi j m b
      --> ⊢ ∑ k ∈ Ico (flo j m b) (fhi j m b), P2f k x y b * S2f (j - k - d2 (m + b)) x y (m + b) + (∑ k ∈ Ico (glo j m b) (flo j m b), P2f k x y b * S2f (j - k - d2 (m + b)) x y (m + b) + ∑ k ∈ Ico (fhi j m b) (ghi j m b), P2f k x y b * S2f (j - k - d2 (m + b)) x y (m + b)) = ∑ k ∈ Ico (glo j m b) (ghi j m b), P2f k x y b * S2f (j - k - d2 (m + b)) x y (m + b)
      · rw [add_left_comm, sum_Ico_consecutive, sum_Ico_consecutive] <;> omega
      --> h : ¬flo j m b < fhi j m b
      --> ⊢ ∑ k ∈ Ico (flo j m b) (fhi j m b), P2f k x y b * S2f (j - k - d2 (m + b)) x y (m + b) + ∑ k ∈ Ico (glo j m b) (ghi j m b), P2f k x y b * S2f (j - k - d2 (m + b)) x y (m + b) = ∑ k ∈ Ico (glo j m b) (ghi j m b), P2f k x y b * S2f (j - k - d2 (m + b)) x y (m + b)
      · rw [Ico_eq_empty h, sum_empty, zero_add]
    --> h : ¬(d3 m ≤ j ∧ j - d3 m < NT ∧ m < ng (j - d3 m))
    --> ⊢ scaled j x y (∑ b ∈ range NB, gPart j x y m b (glo j m b) (ghi j m b)) = scaled j x y (∑ b ∈ range NB, gPart j x y m b (glo j m b) (ghi j m b))
    · rfl
  rw [this, scaled, mul_comm (sc x), mul_assoc]
  --> ⊢ sc y * (sc x * (xp j * ∑ b ∈ range NB, gPart j x y m b (glo j m b) (ghi j m b))) = …
  congr 2
  --> ⊢ xp j * ∑ b ∈ range NB, gPart j x y m b (glo j m b) (ghi j m b) = ∑ i ∈ range (j + 1), corr NB (ev2 Ev (pS i) x y) (ev2 Er (sS (j - i)) x y) m
  rw [mul_sum]
  --> ⊢ ∑ i ∈ range NB, xp j * gPart j x y m i (glo j m i) (ghi j m i) = …
  refine Eq.trans (sum_congr rfl fun b _ => ?_) sum_comm
  --> b : ℕ;  x✝ : b ∈ range NB
  --> ⊢ xp j * gPart j x y m b (glo j m b) (ghi j m b) = ∑ y_1 ∈ range (j + 1), ev2 Ev (pS y_1) x y b * ev2 Er (sS (j - y_1)) x y (m + b)
  simp only [← p_values F hx hy, ← s_values F hx hy]
  --> ⊢ … = ∑ x_1 ∈ range (j + 1), (if pl b ≤ x_1 ∧ x_1 < ph b then xp x_1 * P2f x_1 x y b else 0) * if sl (m + b) ≤ j - x_1 ∧ j - x_1 < sh (m + b) then xp (j - x_1) * S2f (j - x_1 - d2 (m + b)) x y (m + b) else 0
  exact dot_window (fun i => P2f i x y b) (fun i => S2f (i - d2 (m + b)) x y (m + b)) (pl b) (ph b) (sl (m + b)) (sh (m + b)) j

def gS (j k : ℕ) : ℝ := irP (fun x => irP (gWhole j x)) k / (DEN * DEN)

lemma gS_eq (F : Facts) (j k) : gS j k = ∑ i ∈ range (j + 1), corr KK (pS i) (sS (j - i)) k := by
  obtain ⟨h0, hd, -⟩ := F.2.2.1
  --> h0 : 0 < TH;  hd : 0 < DEN
  rw [gS, irP_eq F, toom_corr h0 (toomr F) pS (fun i => sS (j - i)) (j + 1) (TH * NB) DEN]
  --> ⊢ DEN * (DEN * ∑ i ∈ range (j + 1), corr (TH * (TH * NB)) (pS i) (sS (j - i)) k) / (DEN * DEN) = …
  · rw [KK]; /-> ⊢ … = ∑ i ∈ range (j + 1), corr (TH * (TH * NB)) (pS i) (sS (j - i)) k -/ field_simp
  --> ⊢ ∀ x < TP, ∀ (m : ℕ), ir TH TP Ir (gWhole j x) m = sc x * (DEN * ∑ i ∈ range (j + 1), corr (TH * NB) (ev TH Ev (pS i) x) (ev TH Er (sS (j - i)) x) m)
  · exact fun x hx m => toom_corr h0 (toomr F) (fun i => ev TH Ev (pS i) x) (fun i => ev TH Er (sS (j - i)) x) _ _ _ _
      fun y hy b => gWhole_eq F hx hy j b

end LLL
end

/-! ## What the dropped slices can contribute to the residual and to the energy -/
noncomputable section
namespace LLL
open Numerics Finset

lemma X_pos : 0 < XX := pow_pos (by norm_num) _
lemma X_le : XX ≤ 1 := pow_le_one₀ (by norm_num) (by norm_num)
lemma CZ_pos : 0 < CZ := pow_pos (by norm_num) _

abbrev Sl := Sliced XX NN

lemma sl_mul {a b v u M M'} (h : Sl a v M) (k : Sl b u M') : Sl (conv a b) (v * u) (CC * M * M') := h.mul X_pos X_le k

lemma pv_zero (k) (h : KK ≤ k) : pv k = 0 := sum_eq_zero fun _ _ => if_neg (by omega)

lemma sl_family {f : ℕ → ℕ → ℝ} (hf : ∀ j k, ¬(j < NN ∧ k < KK) → f j k = 0) (k) :
    Sl (fun j => f j k) (∑ j ∈ range NN, f j k) (∑ k ∈ range KK, ∑ j ∈ range NN, |f j k| * (1 / XX ^ j)) := by
  have := X_pos
  --> this : 0 < XX
  refine (sliced_self X_pos X_le _).mono X_pos ?_
  --> ⊢ ∑ j ∈ range NN, |f j k| * (1 / XX ^ j) ≤ ∑ k ∈ range KK, ∑ j ∈ range NN, |f j k| * (1 / XX ^ j)
  by_cases h : k < KK
  --> h : k < KK
  · exact single_le_sum (f := fun k => ∑ j ∈ range NN, |f j k| * (1 / XX ^ j)) (fun _ _ => by positivity) (mem_range.2 h)
  --> h : ¬k < KK
  · rw [sum_eq_zero fun j _ => by rw [hf j k (by omega)]; simp]; /-> ⊢ 0 ≤ ∑ k ∈ range KK, ∑ j ∈ range NN, |f j k| * (1 / XX ^ j) -/ positivity

def sv (k : ℕ) : ℝ := ∑ j ∈ range NN, sS j k
def wv (c g : ℕ) : ℝ := ∑ j ∈ range NN, wS c g j

lemma sl_p (k) : Sl (fun j => pS j k) (pv k) MP := sl_family (f := pS) (fun _ _ h => if_neg h) k
lemma sl_s (k) : Sl (fun j => sS j k) (sv k) MS := sl_family (f := sS) (fun _ _ h => if_neg h) k
lemma sl_w (c g) : Sl (wS c g) (wv c g) (wNorm c g) := sliced_self X_pos X_le _
lemma sl_mu : Sl muS MU MM := sliced_self X_pos X_le _
lemma sl_f (c) : Sl (fS c) (fV c) (fN c) := sliced_self X_pos X_le _

lemma sl_q (F : Facts) {l} (h : l < KK) : Sl (fun j => qS j l) (conv pv pv l) MQ := by
  have p := fun a => sl_mul (sl_p a) (sl_p (l - a))
  --> p : ∀ (a : ℕ), Sl (conv (fun j => pS j a) fun j => pS j (l - a)) (pv a * pv (l - a)) (CC * MP * MP)
  have e : ∀ j, qS j l = ∑ a ∈ range (l + 1), conv (fun j => pS j a) (fun j => pS j (l - a)) j :=
    fun j => (qS_eq F j l).trans sum_comm
  simp only [e]
  --> ⊢ Sl (fun j => ∑ a ∈ range (l + 1), conv (fun j => pS j a) (fun j => pS j (l - a)) j) (conv pv pv l) MQ
  exact (Sliced.sum (m := l + 1) p).mono X_pos (mul_le_mul_of_nonneg_right (Nat.cast_le.2 h) ((abs_nonneg _).trans (p 0).size))

lemma sl_g (F : Facts) (k) : Sl (fun j => gS j k) (corr KK pv sv k) (KK * (CC * MP * MS)) := by
  have e : ∀ j, gS j k = ∑ a ∈ range KK, conv (fun j => pS j a) (fun j => sS j (k + a)) j :=
    fun j => (gS_eq F j k).trans sum_comm
  simp only [e]
  --> ⊢ Sl (fun j => ∑ a ∈ range KK, conv (fun j => pS j a) (fun j => sS j (k + a)) j) (corr KK pv sv k) (↑KK * (CC * MP * MS))
  exact Sliced.sum fun a => sl_mul (sl_p a) (sl_s (k + a))

lemma q_size {l} (h : l < 2 * KK) : |conv pv pv l| ≤ qSize l := by
  unfold qSize Numerics.tilted
  --> ⊢ |conv pv pv l| ≤ (∑ k ∈ range (2 * KK), |pv k| * (2 ^ Numerics.slope l) ^ k) ^ 2 / (2 ^ Numerics.slope l) ^ l
  have ht : (0 : ℝ) < 2 ^ Numerics.slope l := by positivity
  generalize (2 : ℝ) ^ Numerics.slope l = t at ht
  --> t : ℝ;  ht : 0 < t  ⊢ |conv pv pv l| ≤ (∑ k ∈ range (2 * KK), |pv k| * t ^ k) ^ 2 / t ^ l
  let f := fun k => |pv k| * t ^ k
  have hf : ∀ k, 0 ≤ f k := fun k => by positivity
  rw [le_div_iff₀ (by positivity)]
  --> ⊢ |conv pv pv l| * t ^ l ≤ (∑ k ∈ range (2 * KK), |pv k| * t ^ k) ^ 2
  calc _ ≤ conv f f l := by
        refine (mul_le_mul_of_nonneg_right (abs_sum_le_sum_abs _ _) (by positivity)).trans_eq ?_
        --> ⊢ (∑ i ∈ range (l + 1), |pv i * pv (l - i)|) * t ^ l = conv f f l
        rw [sum_mul]
        --> ⊢ ∑ i ∈ range (l + 1), |pv i * pv (l - i)| * t ^ l = conv f f l
        refine sum_congr rfl fun a ha => ?_
        --> a : ℕ;  ha : a ∈ range (l + 1)  ⊢ |pv a * pv (l - a)| * t ^ l = f a * f (l - a)
        rw [abs_mul, ← pow_mul_pow_sub t (mem_range_succ_iff.1 ha)]; /-> ⊢ |pv a| * |pv (l - a)| * (t ^ a * t ^ (l - a)) = f a * f (l - a) -/ ring
    _ ≤ ∑ l ∈ range (2 * KK), conv f f l :=
        single_le_sum (f := conv f f) (fun _ _ => sum_nonneg fun _ _ => mul_nonneg (hf _) (hf _)) (mem_range.2 h)
    _ ≤ _ := by
        simp only [conv]
        --> ⊢ ∑ l ∈ range (2 * KK), ∑ i ∈ range (l + 1), f i * f (l - i) ≤ (∑ k ∈ range (2 * KK), |pv k| * t ^ k) ^ 2
        rw [sum_range_diag_flip _ fun a b => f a * f b, sq, sum_mul_sum]
        --> ⊢ ∑ m ∈ range (2 * KK), ∑ k ∈ range (2 * KK - m), f m * f k ≤ ∑ i ∈ range (2 * KK), ∑ j ∈ range (2 * KK), |pv i| * t ^ i * (|pv j| * t ^ j)
        exact sum_le_sum fun a _ => sum_le_sum_of_subset_of_nonneg (range_mono (Nat.sub_le _ _))
          fun _ _ _ => mul_nonneg (hf _) (hf _)

lemma om_pos (F : Facts) (c k) : 0 < om c k := by
  have := halving_pos c
  --> this : 0 < halving c
  have := F.2.1.2
  --> this : 0 < RHO
  rw [om_eq]; /-> ⊢ 0 < ↑(SS * k + first c).factorial * RHO ^ k / halving c ^ (SS * k + first c) -/ positivity

lemma om_add (c k n) : om c (k + n) = om c k * rt c k n := by
  unfold rt
  --> ⊢ om c (k + n) = om c k * ∏ i ∈ range n, growth c (k + i)
  induction n with
  --> ⊢ om c (k + 0) = om c k * ∏ i ∈ range 0, growth c (k + i)
  | zero => simp
  --> ih : om c (k + n) = om c k * ∏ i ∈ range n, growth c (k + i)
  --> ⊢ om c (k + (n + 1)) = om c k * ∏ i ∈ range (n + 1), growth c (k + i)
  | succ n ih => rw [← add_assoc, om_succ, ih, prod_range_succ, mul_assoc]

lemma rt_pos (F : Facts) (c k n) : 0 < rt c k n :=
  (pos_iff_pos_of_mul_pos (om_add c k n ▸ om_pos F c (k + n))).1 (om_pos F c k)

lemma abs_scale {t x e : ℝ} (ht : 0 < t) (h : |x| ≤ e) : |t * x| ≤ t * e := by
  rw [abs_mul, abs_of_pos ht]; /-> ⊢ t * |x| ≤ t * e -/ gcongr

lemma abs_plus {x y a b : ℝ} (h : |x| ≤ a) (k : |y| ≤ b) : |x + y| ≤ a + b := (abs_add_le _ _).trans (add_le_add h k)

lemma abs_times {x y a b : ℝ} (h : |x| ≤ a) (k : |y| ≤ b) : |x * y| ≤ a * b :=
  (abs_mul _ _).trans_le (mul_le_mul h k (abs_nonneg _) ((abs_nonneg _).trans h))

lemma abs_as {x y a : ℝ} (h : |x| ≤ a) (e : y = x) : |y| ≤ a := e ▸ h

lemma abs_total {n : ℕ} {f g : ℕ → ℝ} (h : ∀ i < n, |f i| ≤ g i) : |∑ i ∈ range n, f i| ≤ ∑ i ∈ range n, g i :=
  (abs_sum_le_sum_abs _ _).trans (sum_le_sum fun i hi => h i (mem_range.1 hi))

lemma w_error (F : Facts) (c g) (h : cs c * g < KK) : |CZ * om c (cs c * g) - wv c g| ≤ wError c g := by
  induction g with
  --> h : cs c * 0 < KK  ⊢ |CZ * om c (cs c * 0) - wv c 0| ≤ wError c 0
  | zero => rw [wError, if_pos rfl]; /-> ⊢ |CZ * om c (cs c * 0) - wv c 0| ≤ |CZ * om c 0 - ∑ j ∈ range NN, wS c 0 j| -/ rfl
  | succ g ih =>
    --> ih : cs c * g < KK → |CZ * om c (cs c * g) - wv c g| ≤ wError c g;  h : cs c * (g + 1) < KK
    --> ⊢ |CZ * om c (cs c * (g + 1)) - wv c (g + 1)| ≤ wError c (g + 1)
    have h' : cs c * g < KK := by rw [mul_add] at h; /-> h : cs c * g + cs c * 1 < KK -/ omega
    rw [wError, if_neg (by omega), if_pos h, Nat.add_sub_cancel]
    --> ⊢ |CZ * om c (cs c * (g + 1)) - wv c (g + 1)| ≤ rg c g * wError c g + wDefect c g
    simp only [wDefect, if_pos h']
    --> ⊢ … ≤ rg c g * wError c g + |∑ x ∈ range NN, (rg c g * wS c g x - wS c (g + 1) x)|
    refine abs_as (abs_plus (abs_scale (rt_pos F _ _ _) (ih h')) le_rfl) ?_
    --> ⊢ … = rg c g * (CZ * om c (cs c * g) - wv c g) + …
    rw [mul_add, mul_one, om_add, sum_sub_distrib, ← mul_sum, rg, wv, wv]; /-> ⊢ CZ * (om c (cs c * g) * rt c (cs c * g) (cs c)) - ∑ j ∈ range NN, wS c (g + 1) j = rt c (cs c * g) (cs c) * (CZ * om c (cs c * g) - ∑ j ∈ range NN, wS c g j) + (rt c (cs c * g) (cs c) * ∑ i ∈ range NN, wS c g i - ∑ x ∈ range NN, wS c (g + 1) x) -/ ring

lemma om_split (c k) : om c k = om c (cs c * (k / cs c)) * rc c k := by rw [rc, ← om_add, Nat.div_add_mod]

lemma skip_zero (a b : ℝ) : (if a = 0 then 0 else a * b) = a * b := by split_ifs with h <;> simp [h]

lemma s_error (F : Facts) {l} (hl : l < 2 * KK) : |CZ * om 2 l * conv pv pv l - sv l| ≤ sError l := by
  unfold sError
  --> ⊢ |CZ * om 2 l * conv pv pv l - sv l| ≤ if l < KK then |∑ j ∈ range NN, ((if d1 (l / TH) ≤ j ∧ j < d1 (l / TH) + wqCut l then wq l (j - d1 (l / TH)) else 0) - sS j l)| + rc 2 l * (CC * wNorm 2 (l / cs 2) * MQ) * xp (wqCut l) + rc 2 l * (wError 2 (l / cs 2) * qSize l) else CZ * om 2 l * qSize l
  split_ifs with h
  --> h : l < KK  ⊢ |CZ * om 2 l * conv pv pv l - sv l| ≤ …
  · have hr : 0 < rc 2 l := rt_pos F _ _ _
    have hc : wqCut l ≤ NN - d1 (l / TH) := min_le_right _ _
    have h1 := (sl_mul (sl_w 2 (l / cs 2)) (sl_q F h)).smul hr.le (wqCut l) (by omega)
    --> h1 : |rc 2 l * (wv 2 (l / cs 2) * conv pv pv l) - ∑ i ∈ range (wqCut l), (fun j => rc 2 l * conv (wS 2 (l / cs 2)) (fun j => qS j l) j) i| ≤ rc 2 l * (CC * wNorm 2 (l / cs 2) * MQ) * XX ^ wqCut l
    have h2 := abs_scale hr (abs_times (w_error F 2 (l / cs 2) ((Nat.mul_div_le _ _).trans_lt h)) (q_size hl))
    --> h2 : |rc 2 l * ((CZ * om 2 (cs 2 * (l / cs 2)) - wv 2 (l / cs 2)) * conv pv pv l)| ≤ rc 2 l * (wError 2 (l / cs 2) * qSize l)
    refine abs_as (abs_plus (abs_plus le_rfl h1) h2) ?_
    --> ⊢ CZ * om 2 l * conv pv pv l - sv l = … + (rc 2 l * (wv 2 (l / cs 2) * conv pv pv l) - ∑ i ∈ range (wqCut l), (fun j => rc 2 l * conv (wS 2 (l / cs 2)) (fun j => qS j l) j) i) + rc 2 l * ((CZ * om 2 (cs 2 * (l / cs 2)) - wv 2 (l / cs 2)) * conv pv pv l)
    rw [sum_sub_distrib, sum_window (wq l) hc, om_split 2 l]
    --> ⊢ CZ * (om 2 (cs 2 * (l / cs 2)) * rc 2 l) * conv pv pv l - sv l = ∑ j ∈ range (wqCut l), wq l j - ∑ x ∈ range NN, sS x l + … + …
    simp only [wq, skip_zero, conv, sv]; /-> ⊢ … * ∑ i ∈ range (l + 1), pv i * pv (l - i) - ∑ j ∈ range NN, sS j l = ∑ j ∈ range (wqCut l), rc 2 l * ∑ x ∈ range (j + 1), wS 2 (l / cs 2) x * qS (j - x) l - ∑ j ∈ range NN, sS j l + (rc 2 l * (wv 2 (l / cs 2) * ∑ i ∈ range (l + 1), pv i * pv (l - i)) - ∑ j ∈ range (wqCut l), rc 2 l * ∑ x ∈ range (j + 1), wS 2 (l / cs 2) x * qS (j - x) l) + rc 2 l * (… * ∑ i ∈ range (l + 1), pv i * pv (l - i)) -/ ring
  --> h : ¬l < KK  ⊢ |CZ * om 2 l * conv pv pv l - sv l| ≤ CZ * om 2 l * qSize l
  · rw [show sv l = 0 from sum_eq_zero fun _ _ => if_neg (by omega), sub_zero]
    --> ⊢ |CZ * om 2 l * conv pv pv l| ≤ CZ * om 2 l * qSize l
    exact abs_scale (mul_pos CZ_pos (om_pos F _ _)) (q_size hl)

def rowValue (k : ℕ) : ℝ := CZ * (((SS * k + OO + 1 : ℕ) : ℝ) - MU) * om 0 k * pv k + corr KK pv sv k

lemma row_errors (F : Facts) : ∑ k ∈ range KK, |rowValue k| / Real.sqrt (om 0 k) ≤ rowErrors GC := by
  show _ ≤ ∑ k ∈ range KK, (|∑ j ∈ range NN, ((if j < GC then gS j k else 0)
    + if pshift k ≤ j ∧ j < pshift k + dpCut k then dp k (j - pshift k) else 0)|
    + KK * (CC * MP * MS) * xp GC + dpError k) / Real.sqrt (om 0 k)
  --> ⊢ … ≤ ∑ k ∈ range KK, (|∑ j ∈ range NN, ((if j < GC then gS j k else 0) + if pshift k ≤ j ∧ j < pshift k + dpCut k then dp k (j - pshift k) else 0)| + ↑KK * (CC * MP * MS) * xp GC + dpError k) / √(om 0 k)
  refine sum_le_sum fun k hk => div_le_div_of_nonneg_right ?_ (Real.sqrt_nonneg _)
  --> k : ℕ;  hk : k ∈ range KK  ⊢ |rowValue k| ≤ … + dpError k
  have hr : 0 < rc 0 k := rt_pos F _ _ _
  have hc : dpCut k ≤ NN - pshift k := min_le_right _ _
  have hg : GC ≤ NN := min_le_right _ _
  have h1 := (sl_mul (sl_p k) (((sl_w 0 (k / cs 0)).smul (Nat.cast_nonneg (SS * k + OO + 1))).sub
    (sl_mul sl_mu (sl_w 0 (k / cs 0))))).smul hr.le (dpCut k) (by omega)
  --> h1 : |rc 0 k * (pv k * (↑(SS * k + OO + 1) * wv 0 (k / cs 0) - MU * wv 0 (k / cs 0))) - ∑ i ∈ range (dpCut k), (fun j => rc 0 k * conv (fun j => pS j k) (fun j => ↑(SS * k + OO + 1) * wS 0 (k / cs 0) j - conv muS (wS 0 (k / cs 0)) j) j) i| ≤ rc 0 k * (CC * MP * (↑(SS * k + OO + 1) * wNorm 0 (k / cs 0) + CC * MM * wNorm 0 (k / cs 0))) * XX ^ dpCut k
  have h2 := abs_times (le_refl |rc 0 k * (((SS * k + OO + 1 : ℕ) : ℝ) - MU) * pv k|)
    (w_error F 0 (k / cs 0) ((Nat.mul_div_le _ _).trans_lt (mem_range.1 hk)))
  --> h2 : |rc 0 k * (↑(SS * k + OO + 1) - MU) * pv k * (CZ * om 0 (cs 0 * (k / cs 0)) - wv 0 (k / cs 0))| ≤ |rc 0 k * (↑(SS * k + OO + 1) - MU) * pv k| * wError 0 (k / cs 0)
  refine abs_as (abs_plus (abs_plus le_rfl (sl_g F k GC hg)) (abs_plus h1 h2)) ?_
  --> ⊢ rowValue k = … + (corr KK pv sv k - ∑ i ∈ range GC, (fun j => gS j k) i) + (rc 0 k * (pv k * (↑(SS * k + OO + 1) * wv 0 (k / cs 0) - MU * wv 0 (k / cs 0))) - ∑ i ∈ range (dpCut k), (fun j => rc 0 k * conv (fun j => pS j k) (fun j => ↑(SS * k + OO + 1) * wS 0 (k / cs 0) j - conv muS (wS 0 (k / cs 0)) j) j) i + rc 0 k * (↑(SS * k + OO + 1) - MU) * pv k * (CZ * om 0 (cs 0 * (k / cs 0)) - wv 0 (k / cs 0)))
  have h3 := sum_window (fun j => gS j k) (d := 0) (c := GC) (n := NN) hg
  --> h3 : (∑ j ∈ range NN, if 0 ≤ j ∧ j < 0 + GC then gS (j - 0) k else 0) = ∑ j ∈ range GC, gS j k
  simp only [Nat.zero_le, true_and, zero_add, Nat.sub_zero] at h3
  --> h3 : (∑ x ∈ range NN, if x < GC then gS x k else 0) = ∑ j ∈ range GC, gS j k
  rw [sum_add_distrib, sum_window (dp k) hc, h3, rowValue, om_split 0 k]
  --> ⊢ CZ * (↑(SS * k + OO + 1) - MU) * (om 0 (cs 0 * (k / cs 0)) * rc 0 k) * pv k + corr KK pv sv k = ∑ j ∈ range GC, gS j k + ∑ j ∈ range (dpCut k), dp k j + … + …
  simp only [dp, skip_zero, conv, dS, muWKept]
  simp +contextual only [if_true, ite_self, muW]
  ring

lemma residual_le (F : Facts) : tR SS OO KK RHO MU pv ≤ RESIDUAL := by
  have hρ := F.2.1.2
  --> hρ : 0 < RHO
  have hZ := CZ_pos
  --> hZ : 0 < CZ
  have hs := fun c k => Real.sqrt_pos.2 (om_pos F c k)
  --> hs : ∀ (c k : ℕ), 0 < √(om c k)
  have h1 : ∀ k, |rowValue k| ≤ rowErrors GC * Real.sqrt (om 0 k) := fun k => by
    --> k : ℕ  ⊢ |rowValue k| ≤ rowErrors GC * √(om 0 k)
    refine (div_le_iff₀ (hs 0 k)).1 (le_trans ?_ (row_errors F))
    --> ⊢ |rowValue k| / √(om 0 k) ≤ ∑ k ∈ range KK, |rowValue k| / √(om 0 k)
    by_cases h : k < KK
    --> h : k < KK
    · exact single_le_sum (f := fun k => |rowValue k| / Real.sqrt (om 0 k)) (fun _ _ => by positivity) (mem_range.2 h)
    --> h : ¬k < KK
    · have : corr KK pv sv k = 0 := sum_eq_zero fun e _ => mul_eq_zero_of_right _ (sum_eq_zero fun _ _ => if_neg (by omega))
      rw [rowValue, this, pv_zero k (by omega)]; simp only [mul_zero, add_zero, abs_zero, zero_div]; /-> ⊢ 0 ≤ ∑ k ∈ range KK, |rowValue k| / √(om 0 k) -/ positivity
  have n2 : ∀ l ∈ range (2 * KK), 0 ≤ sError l / Real.sqrt (om 2 l) := fun l hl =>
    div_nonneg ((abs_nonneg _).trans (s_error F (mem_range.1 hl))) (hs 2 l).le
  obtain ⟨S, hS⟩ : ∃ S, S = ∑ l ∈ range (2 * KK), sError l / Real.sqrt (om 2 l) := ⟨_, rfl⟩
  have S0 : 0 ≤ S := hS ▸ sum_nonneg n2
  have h2 : ∀ k e, e < 2 * KK - k → |(CZ * om 2 (k + e) * conv pv pv (k + e) - sv (k + e)) * pv e|
      ≤ S * Real.sqrt (om 0 k) * (Real.sqrt (om 0 e) * |pv e|) := fun k e he => by
    --> k e : ℕ;  he : e < 2 * KK - k
    --> ⊢ |(CZ * om 2 (k + e) * conv pv pv (k + e) - sv (k + e)) * pv e| ≤ S * √(om 0 k) * (√(om 0 e) * |pv e|)
    have a1 := (div_le_iff₀ (hs 2 _)).1 (hS ▸ single_le_sum n2 (mem_range.2 (show k + e < 2 * KK by omega)))
    --> a1 : sError (k + e) ≤ S * √(om 2 (k + e))
    have a2 : Real.sqrt (om 2 (k + e)) ≤ 1 * Real.sqrt (om 0 k) * Real.sqrt (om 0 e) := by
      rw [om2, om0, om0, bet_weight hρ]; gcongr
      --> ⊢ bet (SS * k + OO) (SS * e + OO) ≤ 1
      exact Real.sqrt_le_one.2 (div_le_one_of_le₀ (by exact_mod_cast Nat.choose_le_two_pow _ _) (by positivity))
    exact (abs_times (((s_error F (by omega)).trans a1).trans (mul_le_mul_of_nonneg_left a2 S0)) le_rfl).trans_eq (by ring)
  rw [RESIDUAL, ← nsmul_eq_mul, ← card_range (2 * KK)]
  --> ⊢ tR SS OO KK RHO MU pv ≤ #(range (2 * KK)) • (ROWS + PAIRS * MASS) ^ 2
  refine sum_le_card_nsmul _ _ _ fun k _ => ?_
  --> k : ℕ;  x✝ : k ∈ range (2 * KK)
  --> ⊢ tres SS OO KK RHO MU pv k ^ 2 / wF SS OO RHO k ≤ (ROWS + PAIRS * MASS) ^ 2
  have h3 := (abs_total (h2 k)).trans (sum_le_sum_of_subset_of_nonneg (range_mono (Nat.sub_le _ _)) fun _ _ _ => by positivity)
  --> h3 : |∑ i ∈ range (2 * KK - k), (CZ * om 2 (k + i) * conv pv pv (k + i) - sv (k + i)) * pv i| ≤ ∑ i ∈ range (2 * KK), S * √(om 0 k) * (√(om 0 i) * |pv i|)
  have e : ∑ e ∈ range (2 * KK - k), pv e * sv (k + e) = corr KK pv sv k := by
    have z : ∀ e, KK - k ≤ e → pv e * sv (k + e) = 0 := fun e _ =>
      mul_eq_zero_of_right _ (sum_eq_zero fun _ _ => if_neg (by omega))
    exact (sum_cut (n := KK - k) (by omega) fun e h _ => z e h).trans (sum_cut (by omega) fun e h _ => z e h).symm
  have h4 : |tres SS OO KK RHO MU pv k| ≤ (ROWS + PAIRS * MASS) * Real.sqrt (om 0 k) := by
    refine (abs_as (abs_scale (inv_pos.2 hZ) (abs_plus (h1 k) h3)) ?_).trans_eq ?_
    --> ⊢ tres SS OO KK RHO MU pv k = CZ⁻¹ * (rowValue k + ∑ i ∈ range (2 * KK - k), (CZ * om 2 (k + i) * conv pv pv (k + i) - sv (k + i)) * pv i)
    · rw [eq_inv_mul_iff_mul_eq₀ hZ.ne', rowValue, ← e, add_assoc _ (∑ _ ∈ _, _), ← sum_add_distrib, tres, mul_add, mul_sum, om0]
      --> ⊢ CZ * ((↑(SS * k + OO + 1) - MU) * wF SS OO RHO k * pv k) + ∑ i ∈ range (2 * KK - k), CZ * (wW SS OO RHO (k + i) * conv pv pv (k + i) * pv i) = CZ * (↑(SS * k + OO + 1) - MU) * wF SS OO RHO k * pv k + ∑ x ∈ range (2 * KK - k), (pv x * sv (k + x) + (CZ * om 2 (k + x) * conv pv pv (k + x) - sv (k + x)) * pv x)
      congr 1
      --> ⊢ CZ * ((↑(SS * k + OO + 1) - MU) * wF SS OO RHO k * pv k) = CZ * (↑(SS * k + OO + 1) - MU) * wF SS OO RHO k * pv k
      · ring
      --> ⊢ ∑ i ∈ range (2 * KK - k), CZ * (wW SS OO RHO (k + i) * conv pv pv (k + i) * pv i) = ∑ x ∈ range (2 * KK - k), (pv x * sv (k + x) + (CZ * om 2 (k + x) * conv pv pv (k + x) - sv (k + x)) * pv x)
      · exact sum_congr rfl fun _ _ => by rw [om2]; /-> x✝ : x✝¹ ∈ range (2 * KK - k)  ⊢ CZ * (wW SS OO RHO (k + x✝¹) * conv pv pv (k + x✝¹) * pv x✝¹) = pv x✝¹ * sv (k + x✝¹) + (CZ * wW SS OO RHO (k + x✝¹) * conv pv pv (k + x✝¹) - sv (k + x✝¹)) * pv x✝¹ -/ ring
    --> ⊢ CZ⁻¹ * (rowErrors GC * √(om 0 k) + ∑ i ∈ range (2 * KK), S * √(om 0 k) * (√(om 0 i) * |pv i|)) = (ROWS + PAIRS * MASS) * √(om 0 k)
    · rw [ROWS, PAIRS, MASS, ← hS, ← mul_sum]; /-> ⊢ CZ⁻¹ * (rowErrors GC * √(om 0 k) + S * √(om 0 k) * ∑ i ∈ range (2 * KK), √(om 0 i) * |pv i|) = (rowErrors GC / CZ + S / CZ * ∑ k ∈ range (2 * KK), √(om 0 k) * |pv k|) * √(om 0 k) -/ ring
  rw [← om0, div_le_iff₀ (om_pos F 0 k), ← sq_abs, ← Real.sq_sqrt (om_pos F 0 k).le, ← mul_pow]
  --> ⊢ |tres SS OO KK RHO MU pv k| ^ 2 ≤ ((ROWS + PAIRS * MASS) * √(om 0 k)) ^ 2
  gcongr

def av (c k : ℕ) : ℝ := if c = 2 then conv pv pv k else pv k

lemma horner_error (F : Facts) {c} (hc : c < 3) : |∑ k ∈ range (2 * KK), om c k * av c k ^ 2 - fV c| ≤ hError c := by
  have hG : grp c * groups c ≤ KK := Nat.mul_div_le _ _
  let H := fun g => om c (grp c * g) * ∑ j ∈ range NN, hS c g j
  have e0 : fV c = H 0 := by
    simp only [H, mul_sum, mul_zero]
    --> ⊢ fV c = ∑ x ∈ range NN, om c 0 * hS c 0 x
    exact sum_congr rfl fun j hj => by rw [fS, if_pos (mem_range.1 hj), if_pos hc]
  have e1 : H (groups c) = 0 := mul_eq_zero_of_right _ (sum_eq_zero fun _ _ => if_neg (by omega))
  have e : ∑ k ∈ range (2 * KK), om c k * av c k ^ 2 - fV c
      = ∑ g ∈ range (groups c), (∑ k ∈ range (grp c), om c (grp c * g + k) * av c (grp c * g + k) ^ 2 + (H (g + 1) - H g))
        + ∑ k ∈ range (2 * KK - grp c * groups c), om c (grp c * groups c + k) * av c (grp c * groups c + k) ^ 2 := by
    conv_lhs => rw [show 2 * KK = grp c * groups c + (2 * KK - grp c * groups c) by omega, sum_range_add, sum_blocks]
    --> ⊢ ∑ b ∈ range (groups c), ∑ j ∈ range (grp c), om c (grp c * b + j) * av c (grp c * b + j) ^ 2 + ∑ x ∈ range (2 * KK - grp c * groups c), om c (grp c * groups c + x) * av c (grp c * groups c + x) ^ 2 - fV c = …
    rw [sum_add_distrib, sum_range_sub, e0, e1]; /-> ⊢ … - H 0 = ∑ x ∈ range (groups c), ∑ k ∈ range (grp c), om c (grp c * x + k) * av c (grp c * x + k) ^ 2 + (0 - H 0) + … -/ ring
  rw [e]
  --> ⊢ |∑ g ∈ range (groups c), (∑ k ∈ range (grp c), om c (grp c * g + k) * av c (grp c * g + k) ^ 2 + (H (g + 1) - H g)) + ∑ k ∈ range (2 * KK - grp c * groups c), om c (grp c * groups c + k) * av c (grp c * groups c + k) ^ 2| ≤ hError c
  refine abs_plus (abs_total fun g hg => ?_) (abs_total fun k hk => abs_scale (om_pos F _ _) ?_)
  --> g : ℕ;  hg : g < groups c
  --> ⊢ |… + (H (g + 1) - H g)| ≤ om c (grp c * g) * (|∑ j ∈ range NN, (groupSum c g j + hRatio c g (grp c) * hS c (g + 1) j - hS c g j)| + (∑ k ∈ range (grp c), hRatio c g k * (CC * aNorm c * aNorm c)) * xp (hCut c g))
  · have hn : hCut c g ≤ NN := min_le_right _ _
    have h1 := abs_total fun k (hk : k < grp c) => by
      --> k : ℕ;  hk : k < grp c  ⊢ |?m.424 k| ≤ ?m.425 k
      have s : Sl (fun j => aS c j (grp c * g + k)) (av c (grp c * g + k)) (aNorm c) := by
        unfold aS av aNorm; split_ifs
        --> h✝ : c = 2  ⊢ Sl (fun j => qS j (grp c * g + k)) (conv pv pv (grp c * g + k)) MQ
        exacts [sl_q F (by nlinarith), sl_p _]
      exact (sl_mul s s).smul (rt_pos F c (grp c * g) k).le _ hn
    --> h1 : |∑ i ∈ range (grp c), (rt c (grp c * g) i * (av c (grp c * g + i) * av c (grp c * g + i)) - ∑ i_1 ∈ range (hCut c g), (fun j => rt c (grp c * g) i * conv (fun j => aS c j (grp c * g + i)) (fun j => aS c j (grp c * g + i)) j) i_1)| ≤ ∑ i ∈ range (grp c), rt c (grp c * g) i * (CC * aNorm c * aNorm c) * XX ^ hCut c g
    simp only [hRatio, if_pos hg]
    --> ⊢ … ≤ om c (grp c * g) * (|∑ x ∈ range NN, (groupSum c g x + rt c (grp c * g) (grp c) * hS c (g + 1) x - hS c g x)| + (∑ x ∈ range (grp c), rt c (grp c * g) x * (CC * aNorm c * aNorm c)) * xp (hCut c g))
    rw [sum_mul]
    --> ⊢ … ≤ om c (grp c * g) * (… + ∑ i ∈ range (grp c), rt c (grp c * g) i * (CC * aNorm c * aNorm c) * xp (hCut c g))
    refine abs_as (abs_scale (om_pos F _ _) (abs_plus le_rfl h1)) ?_
    --> ⊢ … = om c (grp c * g) * (… + ∑ i ∈ range (grp c), (rt c (grp c * g) i * (av c (grp c * g + i) * av c (grp c * g + i)) - ∑ i_1 ∈ range (hCut c g), (fun j => rt c (grp c * g) i * conv (fun j => aS c j (grp c * g + i)) (fun j => aS c j (grp c * g + i)) j) i_1))
    have h2 : ∑ j ∈ range NN, groupSum c g j = ∑ k ∈ range (grp c), ∑ j ∈ range (hCut c g),
        rt c (grp c * g) k * conv (fun j => aS c j (grp c * g + k)) (fun j => aS c j (grp c * g + k)) j := by
      rw [sum_cut (f := groupSum c g) hn fun j h _ => if_neg (by omega), sum_comm]
      --> ⊢ ∑ i ∈ range (hCut c g), groupSum c g i = ∑ y ∈ range (hCut c g), ∑ x ∈ range (grp c), rt c (grp c * g) x * conv (fun j => aS c j (grp c * g + x)) (fun j => aS c j (grp c * g + x)) y
      refine sum_congr rfl fun j hj => (if_pos (mem_range.1 hj)).trans (sum_congr rfl fun k _ => ?_)
      --> j : ℕ;  hj : j ∈ range (hCut c g);  k : ℕ;  x✝ : k ∈ range (grp c)
      --> ⊢ (hRatio c g k * ∑ i ∈ range (j / 2 + 1), if aS c i (grp c * g + k) = 0 then 0 else twice i j * aS c i (grp c * g + k) * aS c (j - i) (grp c * g + k)) = rt c (grp c * g) k * conv (fun j => aS c j (grp c * g + k)) (fun j => aS c j (grp c * g + k)) j
      rw [hRatio, if_pos hg, conv, ← sum_half (fun a b => aS c a (grp c * g + k) * aS c b (grp c * g + k)) fun _ _ => mul_comm _ _]
      --> ⊢ (rt c (grp c * g) k * …) = rt c (grp c * g) k * ∑ b ∈ range (j / 2 + 1), (if 2 * b = j then 1 else 2) * (aS c b (grp c * g + k) * aS c (j - b) (grp c * g + k))
      congr 1
      --> ⊢ (∑ i ∈ range (j / 2 + 1), …) = …
      refine sum_congr rfl fun i _ => ?_
      --> i : ℕ;  x✝ : i ∈ range (j / 2 + 1)
      --> ⊢ (if aS c i (grp c * g + k) = 0 then 0 else …) = (if 2 * i = j then 1 else 2) * (aS c i (grp c * g + k) * aS c (j - i) (grp c * g + k))
      by_cases h : aS c i (grp c * g + k) = 0
      --> h : aS c i (grp c * g + k) = 0
      · rw [if_pos h, h]; /-> ⊢ 0 = (if 2 * i = j then 1 else 2) * (0 * aS c (j - i) (grp c * g + k)) -/ ring
      --> h : ¬aS c i (grp c * g + k) = 0
      · rw [if_neg h, twice, mul_assoc]
    simp only [H, mul_add (grp c), mul_one, om_add, sum_sub_distrib, sum_add_distrib, h2, mul_assoc, ← mul_sum, sq]
    ring
  --> k : ℕ;  hk : k < 2 * KK - grp c * groups c
  --> ⊢ |av c (grp c * groups c + k) ^ 2| ≤ (if c = 2 then qSize (grp c * groups c + k) else |pv (grp c * groups c + k)|) ^ 2
  · rw [abs_pow]; gcongr
    --> ⊢ |av c (grp c * groups c + k)| ≤ if c = 2 then qSize (grp c * groups c + k) else |pv (grp c * groups c + k)|
    unfold av; split_ifs
    --> h✝ : c = 2  ⊢ |conv pv pv (grp c * groups c + k)| ≤ qSize (grp c * groups c + k)
    exacts [q_size (by omega), le_rfl]

lemma sums_near (F : Facts) : |tN SS OO KK RHO pv - fV 0| ≤ DELTA ∧ |tT SS OO KK RHO pv - fV 1| ≤ DELTA ∧
    |tV SS OO KK RHO pv - fV 2| ≤ DELTA := by
  obtain ⟨h0, h1, h2, -⟩ := F.2.2.2.2.2.2.2.2.1
  --> h0 : ERROR0 ≤ DELTA;  h1 : ERROR1 ≤ DELTA;  h2 : ERROR2 ≤ DELTA
  have z : ∀ c, c ≠ 2 → ∑ k ∈ range (2 * KK), om c k * av c k ^ 2 = ∑ k ∈ range KK, om c k * pv k ^ 2 := fun c hc => by
    --> c : ℕ;  hc : c ≠ 2  ⊢ ∑ k ∈ range (2 * KK), om c k * av c k ^ 2 = ∑ k ∈ range KK, om c k * pv k ^ 2
    simp only [av, if_neg hc]
    --> ⊢ ∑ x ∈ range (2 * KK), om c x * pv x ^ 2 = ∑ x ∈ range KK, om c x * pv x ^ 2
    exact sum_cut (by omega) fun k h _ => by rw [pv_zero k h]; /-> k : ℕ;  h : KK ≤ k;  x✝ : k < 2 * KK  ⊢ om c k * 0 ^ 2 = 0 -/ ring
  refine ⟨abs_as ((horner_error F (by norm_num)).trans h0) ?_, abs_as ((horner_error F (by norm_num)).trans h1) ?_,
    abs_as ((horner_error F (by norm_num)).trans h2) ?_⟩
  --> ⊢ tN SS OO KK RHO pv - fV 0 = ∑ k ∈ range (2 * KK), om 0 k * av 0 k ^ 2 - fV 0
  · rw [z 0 (by norm_num)]; /-> ⊢ tN SS OO KK RHO pv - fV 0 = ∑ k ∈ range KK, om 0 k * pv k ^ 2 - fV 0 -/ simp only [om0, tN]
  --> ⊢ tT SS OO KK RHO pv - fV 1 = ∑ k ∈ range (2 * KK), om 1 k * av 1 k ^ 2 - fV 1
  · rw [z 1 (by norm_num)]; /-> ⊢ tT SS OO KK RHO pv - fV 1 = ∑ k ∈ range KK, om 1 k * pv k ^ 2 - fV 1 -/ simp only [om1, tT]
  --> ⊢ tV SS OO KK RHO pv - fV 2 = ∑ k ∈ range (2 * KK), om 2 k * av 2 k ^ 2 - fV 2
  · simp only [om2, tV, av, if_true]

lemma low_near : |2 * (fV 4 * fV 5 - fV 4 * fV 3) - (fV 1 - fV 3 * fV 0 + 1 / 2 * fV 2)| ≤ LOW :=
  ((((sl_mul (sl_f 4) (sl_f 5)).sub (sl_mul (sl_f 4) (sl_f 3))).smul zero_le_two).sub
    (((sl_f 1).sub (sl_mul (sl_f 3) (sl_f 0))).add ((sl_f 2).smul one_half_pos.le))).bound (j := NF) (min_le_right _ _)

lemma high_near : |fV 1 * fV 0 + fV 4 * fV 2 - fV 5 * (fV 0 * fV 0)| ≤ HIGH :=
  (((sl_mul (sl_f 1) (sl_f 0)).add (sl_mul (sl_f 4) (sl_f 2))).sub (sl_mul (sl_f 5) (sl_mul (sl_f 0) (sl_f 0)))).bound
    (j := NF) (min_le_right _ _)

theorem near_result (F : Facts) (hκ : |kappa - fV 4| ≤ DELTA) {a b : ℝ} (ha : a ≤ fV 5 - 1000000000 * DELTA)
    (hb : fV 5 + 1000000000 * DELTA ≤ b) : Claim a ∧ ¬Claim b := by
  obtain ⟨hN, hT, hV⟩ := sums_near F
  --> hN : |tN SS OO KK RHO pv - fV 0| ≤ DELTA;  hT : |tT SS OO KK RHO pv - fV 1| ≤ DELTA
  --> hV : |tV SS OO KK RHO pv - fV 2| ≤ DELTA
  obtain ⟨-, -, -, l, u⟩ := F.2.2.2.2.2.2.2.2.1
  --> l : LOW ≤ DELTA;  u : HIGH ≤ DELTA
  obtain ⟨-, n1, k1, sz⟩ := F.2.2.2.2.2.2.2.1
  --> n1 : 1 ≤ fV 0 - DELTA;  k1 : 1 ≤ 2 * kappa;  sz : ∀ c < 6, |fV c| + DELTA ≤ 10000
  obtain ⟨r, top⟩ := F.2.2.2.2.2.2.2.2.2.2.2.2.2.1
  --> r : RESIDUAL / LAM ≤ DELTA;  top : fV 5 ≤ E0 + EPS ^ 2
  have hδ : 0 < DELTA := pow_pos (by norm_num) _
  have hμ : fV 3 = MU := sum_congr rfl fun j hj => by rw [fS, if_pos (mem_range.1 hj), if_neg (by omega), if_pos rfl]
  replace r := (div_le_div_of_nonneg_right (residual_le F) F.2.2.2.2.2.2.2.2.2.2.2.1.1.le).trans r
  --> r : tR SS OO KK RHO MU pv / LAM ≤ DELTA
  replace l := (abs_le.1 (low_near.trans l)).2
  --> l : 2 * (fV 4 * fV 5 - fV 4 * fV 3) - (fV 1 - fV 3 * fV 0 + 1 / 2 * fV 2) ≤ DELTA
  replace u := (abs_le.1 (high_near.trans u)).2
  --> u : fV 1 * fV 0 + fV 4 * fV 2 - fV 5 * (fV 0 * fV 0) ≤ DELTA
  have s : ∀ c < 6, |fV c| ≤ 10000 := fun c hc => by linarith [sz c hc]
  have s' : ∀ c < 6, ∀ x, |x - fV c| ≤ DELTA → |x| ≤ 10000 := fun c hc x h => by
    --> c : ℕ;  hc : c < 6;  x : ℝ;  h : |x - fV c| ≤ DELTA  ⊢ |x| ≤ 10000
    linarith [sz c hc, abs_sub_abs_le_abs_sub x (fV c)]
  have N1 : 1 ≤ tN SS OO KK RHO pv := by linarith [(abs_le.1 hN).1]
  refine bounds F pv_zero (by linarith) ?_ (by linarith) ?_
  --> ⊢ a ≤ MU + (tT SS OO KK RHO pv - MU * tN SS OO KK RHO pv + tV SS OO KK RHO pv / 2 - tR SS OO KK RHO MU pv / LAM) / (2 * kappa)
  · rw [← sub_le_iff_le_add', le_div_iff₀ (by linarith)]
    --> ⊢ (a - MU) * (2 * kappa) ≤ … - tR SS OO KK RHO MU pv / LAM
    have a1 := (abs_le.1 (abs_times (s 5 (by omega)) hκ)).2
    --> a1 : fV 5 * (kappa - fV 4) ≤ 10000 * DELTA
    have a2 := (abs_le.1 (abs_times (s 3 (by omega)) hκ)).1
    --> a2 : -(10000 * DELTA) ≤ fV 3 * (kappa - fV 4)
    have a3 := (abs_le.1 (abs_times (s 3 (by omega)) hN)).2
    --> a3 : fV 3 * (tN SS OO KK RHO pv - fV 0) ≤ 10000 * DELTA
    have a4 := mul_le_mul_of_nonneg_right ha (show 0 ≤ kappa by linarith)
    --> a4 : a * kappa ≤ (fV 5 - 1000000000 * DELTA) * kappa
    have a5 := mul_le_mul_of_nonneg_right k1 hδ.le
    --> a5 : 1 * DELTA ≤ 2 * kappa * DELTA
    rw [hμ] at l a2 a3
    --> l : 2 * (fV 4 * fV 5 - fV 4 * MU) - (fV 1 - MU * fV 0 + 1 / 2 * fV 2) ≤ DELTA
    --> a2 : -(10000 * DELTA) ≤ MU * (kappa - fV 4);  a3 : MU * (tN SS OO KK RHO pv - fV 0) ≤ 10000 * DELTA
    linarith [(abs_le.1 hT).1, (abs_le.1 hV).1]
  --> ⊢ tT SS OO KK RHO pv / tN SS OO KK RHO pv + kappa * tV SS OO KK RHO pv / tN SS OO KK RHO pv ^ 2 < b
  · generalize tN SS OO KK RHO pv = N at *
    --> N : ℝ;  hN : |N - fV 0| ≤ DELTA;  N1 : 1 ≤ N
    --> ⊢ tT SS OO KK RHO pv / N + kappa * tV SS OO KK RHO pv / N ^ 2 < b
    generalize tT SS OO KK RHO pv = T at *
    --> T : ℝ;  hT : |T - fV 1| ≤ DELTA  ⊢ T / N + kappa * tV SS OO KK RHO pv / N ^ 2 < b
    generalize tV SS OO KK RHO pv = V at *
    --> V : ℝ;  hV : |V - fV 2| ≤ DELTA  ⊢ T / N + kappa * V / N ^ 2 < b
    rw [show T / N + kappa * V / N ^ 2 = (T * N + kappa * V) / N ^ 2 by field_simp, div_lt_iff₀ (by positivity)]
    --> ⊢ T * N + kappa * V < b * N ^ 2
    have a1 := (abs_le.1 (abs_times (s' 0 (by omega) _ hN) hT)).2
    --> a1 : N * (T - fV 1) ≤ 10000 * DELTA
    have a2 := (abs_le.1 (abs_times (s 1 (by omega)) hN)).2
    --> a2 : fV 1 * (N - fV 0) ≤ 10000 * DELTA
    have a3 := (abs_le.1 (abs_times (s' 2 (by omega) _ hV) hκ)).2
    --> a3 : V * (kappa - fV 4) ≤ 10000 * DELTA
    have a4 := (abs_le.1 (abs_times (s 4 (by omega)) hV)).2
    --> a4 : fV 4 * (V - fV 2) ≤ 10000 * DELTA
    have a5 := (abs_le.1 (abs_times (abs_times (s 5 (by omega)) (abs_plus (s' 0 (by omega) _ hN) (s 0 (by omega)))) hN)).1
    --> a5 : -(10000 * (10000 + 10000) * DELTA) ≤ fV 5 * (N + fV 0) * (N - fV 0)
    have a6 := mul_le_mul_of_nonneg_right hb (sq_nonneg N)
    --> a6 : (fV 5 + 1000000000 * DELTA) * N ^ 2 ≤ b * N ^ 2
    have a7 := mul_le_mul_of_nonneg_right (one_le_pow₀ N1 (n := 2)) hδ.le
    --> a7 : 1 * DELTA ≤ N ^ 2 * DELTA
    linarith

end LLL
end

/-! ## From the digits in numerics.py to the decimals of the claim -/
noncomputable section
namespace LLL
open Numerics Finset

def kappaDigitN (j : ℕ) : ℕ :=
  (if j < 107 then (if j < 53 then (if j < 26 then (if j < 13 then (if j < 6 then (if j < 3 then (if j < 1 th… (a table of numbers)
def energyDigitN (j : ℕ) : ℕ :=
  (if j < 107 then (if j < 53 then (if j < 26 then (if j < 13 then (if j < 6 then (if j < 3 then (if j < 1 t… (a table of numbers)

def joined (w : ℕ) (f : ℕ → ℕ) (n : ℕ) : ℕ := Nat.rec 0 (fun j x => Nat.add (Nat.mul x (Nat.pow 2 w)) (f j)) n

lemma joined_eq (w : ℕ) (f : ℕ → ℕ) (n) :
    ∑ j ∈ range n, (f j : ℝ) * ((1 / 2) ^ w) ^ (j + 1) = joined w f n / 2 ^ (w * n) := by
  induction n with
  --> ⊢ ∑ j ∈ range 0, ↑(f j) * ((1 / 2) ^ w) ^ (j + 1) = ↑(joined w f 0) / 2 ^ (w * 0)
  | zero => simp [joined]
  | succ n ih =>
    --> ih : ∑ j ∈ range n, ↑(f j) * ((1 / 2) ^ w) ^ (j + 1) = ↑(joined w f n) / 2 ^ (w * n)
    --> ⊢ ∑ j ∈ range (n + 1), ↑(f j) * ((1 / 2) ^ w) ^ (j + 1) = ↑(joined w f (n + 1)) / 2 ^ (w * (n + 1))
    rw [sum_range_succ, ih, show joined w f (n + 1) = joined w f n * 2 ^ w + f n from rfl, ← pow_mul, one_div, inv_pow]
    --> ⊢ ↑(joined w f n) / 2 ^ (w * n) + ↑(f n) * (2 ^ (w * (n + 1)))⁻¹ = ↑(joined w f n * 2 ^ w + f n) / 2 ^ (w * (n + 1))
    push_cast; field_simp; /-> ⊢ ↑(joined w f n) * 2 ^ (w * (n + 1)) + 2 ^ (w * n) * ↑(f n) = 2 ^ (w * n) * (↑(joined w f n) * 2 ^ w + ↑(f n)) -/ ring

lemma digits_eq (F : Facts) :
    fV 4 = joined WB kappaDigitN NL / 2 ^ (WB * NL) ∧ fV 5 = joined WB energyDigitN NL / 2 ^ (WB * NL) := by
  have hn := F.2.2.2.2.2.2.2.1.1
  --> hn : NL ≤ NN
  have h1 : ∀ j, kappaDigit j = kappaDigitN j := fun j => by
    --> j : ℕ  ⊢ kappaDigit j = ↑(kappaDigitN j)
    unfold kappaDigit kappaDigitN; simp only [Nat.cast_ite, Nat.cast_ofNat]
  have h2 : ∀ j, energyDigit j = energyDigitN j := fun j => by
    --> j : ℕ  ⊢ energyDigit j = ↑(energyDigitN j)
    unfold energyDigit energyDigitN; simp only [Nat.cast_ite, Nat.cast_ofNat]
  constructor <;>
  · rw [← joined_eq, fV, sum_cut hn fun j h _ => by simp [fS, not_lt.2 h]]
    refine sum_congr rfl fun j hj => ?_
    rw [mem_range] at hj
    simp [fS, hj, hj.trans_le hn, h1, h2, xp, XX]

def finalCheck (d1 d2 a b e : ℕ) : Bool :=
  strict (joined WB kappaDigitN NL) fun k => strict (joined WB energyDigitN NL) fun E =>
  strict (2 ^ (WB * NL)) fun s => strict (2 ^ DB) fun z => strict (10 ^ e) fun t =>
  Nat.ble 1 k && piCheck d1 d2 (300 * s) (4 * 1 * k) (DB + 14) &&
  Nat.ble ((a * z + 1000000000 * t) * s) (E * (t * z)) && Nat.ble ((E * z + 1000000000 * s) * t) (b * (s * z))

theorem result (d1 d2 a b e : ℕ) (h : finalCheck d1 d2 a b e = true) (F : Facts) :
    Claim (OfScientific.ofScientific a true e) ∧ ¬Claim (OfScientific.ofScientific b true e) := by
  obtain ⟨e4, e5⟩ := digits_eq F
  --> e4 : fV 4 = ↑(joined WB kappaDigitN NL) / 2 ^ (WB * NL)
  --> e5 : fV 5 = ↑(joined WB energyDigitN NL) / 2 ^ (WB * NL)
  have hδ : DELTA = 1 / 2 ^ DB := by rw [DELTA, div_pow, one_pow]
  have sz := F.2.2.2.2.2.2.2.1.2.2.2 4 (by omega)
  --> sz : |fV 4| + DELTA ≤ 10000
  have main := @near_result F
  --> main : |kappa - fV 4| ≤ DELTA → ∀ {a b : ℝ}, a ≤ fV 5 - 1000000000 * DELTA → fV 5 + 1000000000 * DELTA ≤ b → Claim a ∧ ¬Claim b
  rw [finalCheck, strict_eq, strict_eq, strict_eq, strict_eq, strict_eq] at h
  --> h : (Nat.ble 1 (joined WB kappaDigitN NL) && piCheck d1 d2 (300 * 2 ^ (WB * NL)) (4 * 1 * joined WB kappaDigitN NL) (DB + 14) && ((a * 2 ^ DB + 1000000000 * 10 ^ e) * 2 ^ (WB * NL)).ble (joined WB energyDigitN NL * (10 ^ e * 2 ^ DB)) && ((joined WB energyDigitN NL * 2 ^ DB + 1000000000 * 2 ^ (WB * NL)) * 10 ^ e).ble (b * (2 ^ (WB * NL) * 2 ^ DB))) = true
  rw [e4, hδ] at main sz
  --> sz : |↑(joined WB kappaDigitN NL) / 2 ^ (WB * NL)| + 1 / 2 ^ DB ≤ 10000
  --> main : |kappa - ↑(joined WB kappaDigitN NL) / 2 ^ (WB * NL)| ≤ 1 / 2 ^ DB → ∀ {a b : ℝ}, a ≤ fV 5 - 1000000000 * (1 / 2 ^ DB) → fV 5 + 1000000000 * (1 / 2 ^ DB) ≤ b → Claim a ∧ ¬Claim b
  rw [e5] at main
  --> main : … → ∀ {a b : ℝ}, a ≤ ↑(joined WB energyDigitN NL) / 2 ^ (WB * NL) - 1000000000 * (1 / 2 ^ DB) → ↑(joined WB energyDigitN NL) / 2 ^ (WB * NL) + 1000000000 * (1 / 2 ^ DB) ≤ b → Claim a ∧ ¬Claim b
  clear e4 e5 hδ F
  generalize joined WB kappaDigitN NL = k at *
  --> k : ℕ
  --> h : (Nat.ble 1 k && piCheck d1 d2 (300 * 2 ^ (WB * NL)) (4 * 1 * k) (DB + 14) && … && …) = true
  --> sz : |↑k / 2 ^ (WB * NL)| + 1 / 2 ^ DB ≤ 10000;  main : |kappa - ↑k / 2 ^ (WB * NL)| ≤ 1 / 2 ^ DB → …
  generalize joined WB energyDigitN NL = E at *
  --> E : ℕ
  --> h : (… && … (E * (10 ^ e * 2 ^ DB)) && ((E * 2 ^ DB + 1000000000 * 2 ^ (WB * NL)) * 10 ^ e).ble (b * (2 ^ (WB * NL) * 2 ^ DB))) = true
  --> main : … → ∀ {a b : ℝ}, a ≤ ↑E / 2 ^ (WB * NL) - 1000000000 * (1 / 2 ^ DB) → ↑E / 2 ^ (WB * NL) + 1000000000 * (1 / 2 ^ DB) ≤ b → Claim a ∧ ¬Claim b
  generalize WB * NL = n at *
  --> n : ℕ;  sz : |↑k / 2 ^ n| + 1 / 2 ^ DB ≤ 10000
  --> h : (Nat.ble 1 k && piCheck d1 d2 (300 * 2 ^ n) (4 * 1 * k) (DB + 14) && ((a * 2 ^ DB + 1000000000 * 10 ^ e) * 2 ^ n).ble (E * (10 ^ e * 2 ^ DB)) && ((E * 2 ^ DB + 1000000000 * 2 ^ n) * 10 ^ e).ble (b * (2 ^ n * 2 ^ DB))) = true
  --> main : |kappa - ↑k / 2 ^ n| ≤ 1 / 2 ^ DB → ∀ {a b : ℝ}, a ≤ ↑E / 2 ^ n - 1000000000 * (1 / 2 ^ DB) → ↑E / 2 ^ n + 1000000000 * (1 / 2 ^ DB) ≤ b → Claim a ∧ ¬Claim b
  generalize DB = d at *
  --> d : ℕ;  sz : |↑k / 2 ^ n| + 1 / 2 ^ d ≤ 10000
  --> h : (Nat.ble 1 k && piCheck d1 d2 (300 * 2 ^ n) (4 * 1 * k) (d + 14) && ((a * 2 ^ d + 1000000000 * 10 ^ e) * 2 ^ n).ble (E * (10 ^ e * 2 ^ d)) && ((E * 2 ^ d + 1000000000 * 2 ^ n) * 10 ^ e).ble (b * (2 ^ n * 2 ^ d))) = true
  --> main : |kappa - ↑k / 2 ^ n| ≤ 1 / 2 ^ d → ∀ {a b : ℝ}, a ≤ ↑E / 2 ^ n - 1000000000 * (1 / 2 ^ d) → ↑E / 2 ^ n + 1000000000 * (1 / 2 ^ d) ≤ b → Claim a ∧ ¬Claim b
  simp only [Bool.and_eq_true, Nat.ble_eq] at h
  --> h : ((1 ≤ k ∧ … = true) ∧ (a * 2 ^ d + 1000000000 * 10 ^ e) * 2 ^ n ≤ E * (10 ^ e * 2 ^ d)) ∧ (E * 2 ^ d + 1000000000 * 2 ^ n) * 10 ^ e ≤ b * (2 ^ n * 2 ^ d)
  obtain ⟨⟨⟨k0, hp⟩, ha⟩, hb⟩ := h
  --> hb : (E * 2 ^ d + 1000000000 * 2 ^ n) * 10 ^ e ≤ b * (2 ^ n * 2 ^ d)
  --> ha : (a * 2 ^ d + 1000000000 * 10 ^ e) * 2 ^ n ≤ E * (10 ^ e * 2 ^ d);  k0 : 1 ≤ k
  --> hp : piCheck d1 d2 (300 * 2 ^ n) (4 * 1 * k) (d + 14) = true
  rw [sci, sci]
  --> ⊢ Claim (↑a / 10 ^ e) ∧ ¬Claim (↑b / 10 ^ e)
  refine main ?_ ?_ ?_
  --> ⊢ |kappa - ↑k / 2 ^ n| ≤ 1 / 2 ^ d
  · have p := pi_near (by omega) hp
    --> p : |Real.pi - ↑(300 * 2 ^ n) / ↑(4 * 1 * k)| ≤ 1 / 2 ^ (d + 14)
    have hd : (0 : ℝ) < 1 / 2 ^ d := by positivity
    have q : |-Real.pi⁻¹| ≤ 1 := by
      rw [abs_neg, abs_of_pos (by positivity)]; /-> ⊢ Real.pi⁻¹ ≤ 1 -/ exact inv_le_one_of_one_le₀ (by linarith [Real.two_le_pi])
    refine (abs_as (abs_times (abs_times q (show |(k : ℝ) / 2 ^ n| ≤ 2 ^ 14 by linarith)) p) ?_).trans_eq ?_
    --> ⊢ kappa - ↑k / 2 ^ n = -Real.pi⁻¹ * (↑k / 2 ^ n) * (Real.pi - ↑(300 * 2 ^ n) / ↑(4 * 1 * k))
    · rw [kappa]; push_cast; field_simp; /-> ⊢ 300 * 2 ^ n - 4 * Real.pi * ↑k = -(4 * Real.pi * ↑k - 300 * 2 ^ n) -/ ring
    --> ⊢ 1 * 2 ^ 14 * (1 / 2 ^ (d + 14)) = 1 / 2 ^ d
    · rw [pow_add]; /-> ⊢ 1 * 2 ^ 14 * (1 / (2 ^ d * 2 ^ 14)) = 1 / 2 ^ d -/ field_simp
  --> ⊢ ↑a / 10 ^ e ≤ ↑E / 2 ^ n - 1000000000 * (1 / 2 ^ d)
  · rw [le_sub_iff_add_le, mul_one_div, div_add_div _ _ (by positivity) (by positivity),
      div_le_div_iff₀ (by positivity) (by positivity), mul_comm ((10 : ℝ) ^ e) 1000000000]
    --> ⊢ (↑a * 2 ^ d + 1000000000 * 10 ^ e) * 2 ^ n ≤ ↑E * (10 ^ e * 2 ^ d)
    exact_mod_cast ha
  --> ⊢ ↑E / 2 ^ n + 1000000000 * (1 / 2 ^ d) ≤ ↑b / 10 ^ e
  · rw [mul_one_div, div_add_div _ _ (by positivity) (by positivity),
      div_le_div_iff₀ (by positivity) (by positivity), mul_comm ((2 : ℝ) ^ n) 1000000000]
    --> ⊢ (↑E * 2 ^ d + 1000000000 * 2 ^ n) * 10 ^ e ≤ ↑b * (2 ^ n * 2 ^ d)
    exact_mod_cast hb

end LLL
end

theorem main : Facts → Claim (9.947480788233705996735485…(229344 characters)) ∧ ¬Claim (9.947480788233705996735485…(229344 characters)) :=
  LLL.result 17 15 _ _ _ (by decide +kernel)
```
